# CH₅²⁺ under pressure: bounds proved in Lean

## Problem

I want rigorous lower and upper bounds on the enthalpy of the cluster CH₅²⁺ with every distance scaled by about 0.75 at a pressure P of 0.078 hartree per cubic bohr (about 2300 GPa), in hartree. That is the infimum of E(R) + 4πPR³/3, where E(R) is the ground-state energy when a hard wall keeps the electrons inside a sphere of radius R about the origin, and R may take any value above 1.8 bohr. Otherwise the Hamiltonian is the nonrelativistic Coulomb one, with fixed point nuclei, and the energy includes their repulsion. The Lean file below gives their positions in bohr.

## Result

The exact value is between -33.49591 and -32.5976. The bounds differ by 2.7% of the size of the lower one.

## The claim in Lean 4

```lean
import Mathlib

open MeasureTheory

abbrev Space := EuclideanSpace ℝ (Fin 3)

/-- `N` quantum particles: their masses, their potential energy, and a condition on their wave function. -/
structure Particles (N : ℕ) where
  mass : Fin N → ℝ
  potential : (Fin N → Space) → ℝ
  Allowed : ((Fin N → Space) → ℝ) → Prop

def Particles.IsState {N : ℕ} (S : Particles N) (ψ : (Fin N → Space) → ℝ) : Prop :=
  ContDiff ℝ (⊤ : ℕ∞) ψ ∧ HasCompactSupport ψ ∧ S.Allowed ψ ∧ ∫ x, ψ x ^ 2 = 1

noncomputable def kinetic {N : ℕ} (mass : Fin N → ℝ) (ψ : (Fin N → Space) → ℝ)
    (x : Fin N → Space) : ℝ :=
  ∑ i, ∑ k, fderiv ℝ ψ x (Pi.single i (EuclideanSpace.single k 1)) ^ 2 / (2 * mass i)

noncomputable def Particles.energy {N : ℕ} (S : Particles N) (ψ : (Fin N → Space) → ℝ) : ℝ :=
  ∫ x, (kinetic S.mass ψ x + S.potential x * ψ x ^ 2)

noncomputable def Particles.groundEnergy {N : ℕ} (S : Particles N) : ℝ :=
  sInf (S.energy '' {ψ | S.IsState ψ})

/-- The Pauli principle for electrons, of which the first `up` have spin up and the rest spin down. -/
def Pauli {N : ℕ} (up : ℕ) (ψ : (Fin N → Space) → ℝ) : Prop :=
  ∀ i j : Fin N, i ≠ j → (i.val < up ↔ j.val < up) → ∀ x, ψ (x ∘ Equiv.swap i j) = -ψ x

/-- The Coulomb energy of electrons at `x`, among nuclei given as (charge, position). -/
noncomputable def coulomb {N : ℕ} (nuclei : List (ℝ × Space)) (x : Fin N → Space) : ℝ :=
  ∑ i, ((∑ j ∈ Finset.Iio i, 1 / ‖x i - x j‖) - (nuclei.map fun n => n.1 / ‖x i - n.2‖).sum)

/-- The Coulomb repulsion of the nuclei, with each pair counted once. -/
noncomputable def nuclearRepulsion : List (ℝ × Space) → ℝ
  | [] => 0
  | n :: rest => (rest.map fun m => n.1 * m.1 / ‖n.2 - m.2‖).sum + nuclearRepulsion rest

/-- `N` electrons, `up` of them with spin up, among fixed nuclei. -/
noncomputable def molecule (N up : ℕ) (nuclei : List (ℝ × Space)) : Particles N where
  mass _ := 1
  potential x := coulomb nuclei x + nuclearRepulsion nuclei
  Allowed := Pauli up

/-- The same particles, with a further condition on their wave function. -/
def Particles.restrict {N : ℕ} (S : Particles N) (P : ((Fin N → Space) → ℝ) → Prop) : Particles N :=
  { S with Allowed := fun ψ => S.Allowed ψ ∧ P ψ }

/-- The same particles, with `V` added to their potential energy. -/
def Particles.perturb {N : ℕ} (S : Particles N) (V : (Fin N → Space) → ℝ) : Particles N :=
  { S with potential := fun x => S.potential x + V x }

/-- The energy levels, by the min-max principle. They are counted from 0, with multiplicity. -/
noncomputable def Particles.level {N : ℕ} (S : Particles N) (k : ℕ) : ℝ :=
  sInf {E | ∃ ψ : Fin (k + 1) → (Fin N → Space) → ℝ, ∀ c : Fin (k + 1) → ℝ, ∑ a, c a ^ 2 = 1 →
    S.IsState (∑ a, c a • ψ a) ∧ S.energy (∑ a, c a • ψ a) ≤ E}

noncomputable def mean {N : ℕ} (f ψ : (Fin N → Space) → ℝ) : ℝ :=
  ∫ x, f x * ψ x ^ 2

/-- The value of `A` in the ground state, or its least value if there are several: the lower limit of
`A ψ` as the energy of `ψ` tends to the lowest. -/
noncomputable def Particles.groundValue {N : ℕ} (S : Particles N) (A : ((Fin N → Space) → ℝ) → ℝ) : ℝ :=
  sSup {a | ∃ ε > 0, ∀ ψ, S.IsState ψ → S.energy ψ ≤ S.groundEnergy + ε → a ≤ A ψ}

/-- The same particles, kept inside `region` by a hard wall. -/
def Particles.confine {N : ℕ} (S : Particles N) (region : Set Space) : Particles N :=
  S.restrict fun ψ => ∀ x, ψ x ≠ 0 → ∀ i, x i ∈ region

noncomputable def nuclei : List (ℝ × Space) :=
  [(6, !₂[-0.064, 0.063, 0]), (1, !₂[-0.583, 0.541, -1.502]), (1, !₂[0.277, -1.466, 0.774]),
   (1, !₂[0.998, 1.472, 0]), (1, !₂[-0.583, 0.541, 1.502]), (1, !₂[0.277, -1.466, -0.774])]

noncomputable def quantity : ℝ :=
  sInf ((fun R : ℝ => ((molecule 9 5 nuclei).confine {r | ‖r‖ < R}).groundEnergy +
    0.078 * (4 / 3 * Real.pi * R ^ 3)) '' Set.Ioi 1.8)

def Claim (bound : ℝ) : Prop :=
  bound ≤ quantity
```

## Numerical facts

These assertions were checked in ball arithmetic. The proof assumes them, as the proposition `Facts` about exact real numbers, with their definitions in the namespace `Numerics`. A body of `...` stands for an array in the certificate.

```python
bits = 448
@table(1600)
def lof(a: Nat) -> Nat:
    return 0 if a == 0 else (lof(a - 1) + 1 if (lof(a - 1) + 1) * (lof(a - 1) + 1) <= a else lof(a - 1))

@table(1600)
def mab(a: Nat) -> Nat:
    return (a - (lof(a) * lof(a) + lof(a))) + ((lof(a) * lof(a) + lof(a)) - a)
def pha(a: Nat) -> Nat:
    return 0 if lof(a) * lof(a) + lof(a) <= a else 3
@table(1600)
def yscale(a: Nat) -> Real:
    return sqrt((2 * real(lof(a)) + 1) * factorial(lof(a) - mab(a)) / (real(4 if mab(a) == 0 else 2) * pi * factorial(lof(a) + mab(a))))
@table(39, 39, 39)
def lfc(m: Nat, j: Nat, i: Nat) -> Real:
    return 0 if j < i else prod(2 * real(k) + 1 for k in range(m)) if j == 0 else ((0 if i == 0 else (2 * real(j) + 2 * real(m) - 1) * lfc(m, j - 1, i - 1)) - (0 if j == 1 else (real(j) + 2 * real(m) - 1) * lfc(m, j - 2, i))) / j
@table(39, 160)
def smom(p: Nat, k: Nat) -> Real:
    return 0 if 160 <= k + 2 * p else (1 - (-1) ** (k + 1)) / (real(k) + 1) if p == 0 else smom(p - 1, k) - smom(p - 1, k + 2)
@table(39, 39, 39, 39)
def lmom(p: Nat, l: Nat, m: Nat, k: Nat) -> Real:
    return sum(lfc(m, l - m, i) * smom(p, k + i) for i in range(l + 1 - m))
@table(20, 20, 20, 20, 39, 2)
def theta(l: Nat, m: Nat, l2: Nat, m2: Nat, l3: Nat, e: Nat) -> Real:
    return sum(lfc(m, l - m, i) * sum(lfc(m2, l2 - m2, j) * lmom(m + m2 if e == 0 else max(m, m2), l3, m + m2 if e == 0 else (m - m2) + (m2 - m), i + j) for j in range(l2 + 1 - m2)) for i in range(l + 1 - m))
def cos4(m: Nat, k: Nat, n: Nat) -> Real:
    return (1 if n % 4 == 0 else -1 if n % 4 == 2 else 0) if m == k else 0
def phi3(a: Nat, b: Nat, c: Nat) -> Real:
    return pi / 2 * (cos4(mab(a) + mab(b) + mab(c), 0, pha(a) + pha(b) + pha(c)) + cos4(mab(a) + mab(b), mab(c), pha(a) + pha(b) + 3 * pha(c)) + cos4(mab(a) + mab(c), mab(b), pha(a) + pha(c) + 3 * pha(b)) + cos4(mab(b) + mab(c), mab(a), pha(b) + pha(c) + 3 * pha(a)))
def gaunt(a: Nat, b: Nat, c: Nat) -> Real:
    return phi3(a, b, c) * theta(lof(a), mab(a), lof(b), mab(b), lof(c), 0 if mab(c) == mab(a) + mab(b) else 1) * yscale(a) * yscale(b) * yscale(c) if mab(c) == mab(a) + mab(b) or mab(c) == (mab(a) - mab(b)) + (mab(b) - mab(a)) else 0
def yval(a: Nat, x: Real, y: Real, z: Real) -> Real:
    return yscale(a) * (sum(lfc(mab(a), lof(a) - mab(a), i) * z ** i for i in range(lof(a) + 1 - mab(a))) * sum(cos4(0, 0, pha(a) + k) * (y ** k * x ** (mab(a) - k) * choose(mab(a), k)) for k in range(mab(a) + 1)))

def wint(p: Nat, e: Nat, n: Nat, d: Real) -> Real:
    return d ** (n + 2 + e) / (real(n) + 3 + p) + (-(d ** p * log(d)) if n + 2 + e == p else (d ** p - d ** (n + 2 + e)) / (real(n) + 2 + e - p))
def pot1(d: Real, l: Nat, n: Nat) -> Real:
    return 4 * pi / (2 * real(l) + 1) * wint(l, 0, n, d)
def pot3(d: Real, l: Nat, n: Nat) -> Real:
    return 4 * pi / (2 * real(l) + 1) * (wint(l + 2, 2, n, d) / (2 * real(l) + 3) - wint(l, 2, n, d) / (2 * real(l) - 1))
def pot2(l: Nat, n: Nat) -> Real:
    return 4 * pi / (real(n) + 3) if l == 0 else 0
def pot4(d: Real, l: Nat, n: Nat) -> Real:
    return pot2(l, n + 2) + d ** 2 * pot2(l, n) - 2 * d * ((real(l) + 1) / (2 * real(l) + 1) * pot2(l + 1, n + 1) + l / (2 * real(l) + 1) * pot2(l - 1, n + 1))
def logint(k: Nat, a: Real) -> Real:
    return ((1 - a ** (k + 1)) * log(abs(1 - a)) + a ** (k + 1) * log(abs(a)) - sum(a ** (k - i) / (real(i) + 1) for i in range(k + 1))) / (real(k) + 1)
def dint(p: Nat, e: Nat, m: Nat, n: Nat) -> Real:
    return (1 / (real(n) + 3 + p) + 1 / (real(m) + 3 + p)) / (real(m) + n + 5 + e)
@table(30, 80, 80)
def dbl1(l: Nat, m: Nat, n: Nat) -> Real:
    return 4 * pi / (2 * real(l) + 1) * dint(l, 0, m, n)
@table(13, 60, 60)
def dbl3(l: Nat, m: Nat, n: Nat) -> Real:
    return dint(l + 2, 2, m, n) / (2 * real(l) + 3) - dint(l, 2, m, n) / (2 * real(l) - 1)

def lr(i: Nat) -> Nat: ...
def vI(i: Nat) -> Nat: ...
def vA(i: Nat) -> Nat: ...
def raddata(i: Nat, j: Nat) -> Real: ...
def dsize() -> Nat: ...
def drad() -> Nat: ...
NV = dsize()
NR = drad()
@table(NR + 1)
def vo(i: Nat) -> Nat:
    return sum(2 * lr(j) + 1 for j in range(i))
@table(20, 36, 36)
def jac(o: Nat, j: Nat, n: Nat) -> Real:
    return 0 if n < o or j + o < n else sqrt(real(2 * j + 2 * o + 3)) * (-1) ** (j + o + n) * choose(j, n - o) * choose(j + o + 2 + n, j)
@table(NR, 28)
def cf(i: Nat, n: Nat) -> Real:
    return 0 if n < lr(i) else sum(raddata(i, j) * jac(lr(i), j, n) for j in range(21))
@table(NR, NR, 56)
def cprod(i: Nat, j: Nat, n: Nat) -> Real:
    return sum(cf(i, k) * cf(j, n - k) if k <= n and n < k + 28 else 0 for k in range(28))
@table(NR, NR)
def rov(i: Nat, j: Nat) -> Real:
    return sum(cf(i, n) * sum(cf(j, m) / (real(m) + n + 3) for m in range(28)) for n in range(28))
def ovl(p: Nat, q: Nat) -> Real:
    return rov(vI(p), vI(q)) if vA(p) == vA(q) else 0
assert vo(NR) == NV and vo(28) == 140 and 28 <= NR and 240 <= NV
assert all(lr(i) < 20 and all(vI(vo(i) + m) == i and vA(vo(i) + m) == lr(i) * lr(i) + m for m in range(2 * lr(i) + 1)) for i in range(NR))
assert all(vI(p) < NR and lof(vA(p)) == lr(vI(p)) for p in range(NV))
assert all(vI(p) < 28 and vA(p) < 49 and all(p == q or vI(p) != vI(q) or vA(p) != vA(q) for q in range(140)) for p in range(140))
assert all(lr(i) < 7 for i in range(28))
assert psd(280, lambda p, q: (real(1) if p == q else 0) - (real(1) if p % 2 == q % 2 else 0) * ovl(p // 2, q // 2))

def gpar(g: Nat, k: Nat) -> Real: ...
def kdata(g: Nat, l: Nat, j: Nat, m: Nat) -> Real: ...
def adata(g: Nat, i: Nat, j: Nat) -> Real: ...
def dgr() -> Nat: ...
GN = dgr()
def gS(g: Nat) -> Real:
    return gpar(g, 0)
def gMu(g: Nat) -> Real:
    return gpar(g, 1)
def gEta(g: Nat) -> Real:
    return gpar(g, 2)
def gTh(g: Nat, l: Nat) -> Real:
    return gpar(g, 3) / (real(l) + 1)
def gAa(g: Nat) -> Real:
    return 6 * gS(g) / gpar(g, 3)
def gLa(g: Nat) -> Real:
    return gpar(g, 4)
def gY(g: Nat) -> Real:
    return gpar(g, 5)
def gNu(g: Nat) -> Real:
    return gS(g) ** 2 * (gMu(g) + 5 * gY(g))
@table(36, 37)
def legc(n: Nat, k: Nat) -> Real:
    return 0 if n < k else 1 if n == 0 else ((2 * real(n) - 1) * (2 * (0 if k == 0 else legc(n - 1, k - 1)) - legc(n - 1, k)) - (real(n) - 1) * legc(n - 2, k)) / n
@table(37, 37)
def legm(n: Nat, k: Nat) -> Real:
    return (real(1) if k == 36 else 0) if n == 36 else sqrt(2 * real(n) + 1) * legc(n, k)
def kde(a: Nat, b: Nat) -> Real:
    return real(1) if a == b else 0
def qf(l: Nat, a: Real, z: Real, v: Real, n: Nat, k: Nat) -> Real:
    return a * n / 2 * kde(36, k) + a * (real(l) * (real(l) + 1) - real(n) * (real(n) + 1)) / 2 * kde(n - 1, k) - z * kde(n, k) - v * kde(n + 1, k)
@table(35, 37)
def ym(n: Nat, k: Nat) -> Real:
    return real(1) if k == 36 else 1 / (real(n) + k + 2)
@table(NR, 37)
def zf(i: Nat, k: Nat) -> Real:
    return kde(36, k) if 28 <= i and i < 38 else sum(cf(i, n) * kde(n + 1, k) for n in range(28))
@table(21, 28, 37)
def pcf(l: Nat, n: Nat, k: Nat) -> Real:
    return sum((cf(i, n) if lr(i) == l else 0) * zf(i, k) for i in range(NR))
@table(GN, 21, 34, 37)
def kc0(g: Nat, l: Nat, j: Nat, k: Nat) -> Real:
    return sum(kdata(g, l, j, m) * legm(m, k) for m in range(37))
@table(GN, 21, 35, 37)
def kcf(g: Nat, l: Nat, n: Nat, k: Nat) -> Real:
    return 0 if l != 0 and n == 0 else sum(jac(min(l, 1), j, n) * kc0(g, l, j, k) for j in range(34))
@table(GN, 21, 37, 37)
def kres(g: Nat, l: Nat, k: Nat, j: Nat) -> Real:
    return sum(ym(n, k) * kcf(g, l, n, j) for n in range(35))
@table(21, 37, 37)
def pres(l: Nat, k: Nat, j: Nat) -> Real:
    return sum(ym(n, k) * pcf(l, n, j) for n in range(28))
@table(GN, 21, 35, 37)
def kq(g: Nat, l: Nat, n: Nat, j: Nat) -> Real:
    return sum(qf(l, 1 - gEta(g), 6 * gS(g), gNu(g) + gLa(g), n, k) * (2 * kde(k, j) - kres(g, l, k, j)) for k in range(37))
@table(GN, 21, 28, 37)
def pq(g: Nat, l: Nat, n: Nat, j: Nat) -> Real:
    return sum(qf(l, gEta(g), 0, -gLa(g), n, k) * (2 * kde(k, j) - pres(l, k, j)) for k in range(37))
@table(GN, 21, 37, 37)
def kle(g: Nat, l: Nat, n: Nat, j: Nat) -> Real:
    return sum(legm(n, k) * (kde(k, j) - kres(g, l, k, j)) for k in range(37))
@table(GN, 21, 37)
def crd(g: Nat, l: Nat, n: Nat) -> Real:
    return -(1 - gEta(g) - gTh(g, l)) / 2 - gTh(g, l) * (gAa(g) - l) / 2 if n == 36 else (1 - gEta(g) - gTh(g, l)) * 2 * n * (real(n) + 1) - (gNu(g) + gLa(g)) - gTh(g, l) * gAa(g) ** 2 / 2
@table(GN, 21, NR, 37)
def az(g: Nat, l: Nat, i: Nat, k: Nat) -> Real:
    return sum((adata(g, i, j) if lr(j) == l else 0) * zf(j, k) for j in range(NR)) if lr(i) == l else 0
assert all(0 < gpar(g, 3) and all(0 <= 1 - gEta(g) - gTh(g, l) and gNu(g) + gLa(g) + gTh(g, l) * gAa(g) ** 2 / 2 <= (1 - gEta(g) - gTh(g, l)) * 2664 and psd(37, lambda i, j: sum(kcf(g, l, n, i) * kq(g, l, n, j) for n in range(35)) + sum(pcf(l, n, i) * pq(g, l, n, j) for n in range(28)) + sum(kle(g, l, n, i) * (crd(g, l, n) * kle(g, l, n, j)) for n in range(37)) - sum(zf(n, i) * az(g, l, n, j) for n in range(NR))) for l in range(21)) for g in range(GN))

def nz(j: Nat) -> Real:
    return real(6) if j == 0 else real(1)
def pick(k: Nat, x: Real, y: Real, z: Real) -> Real:
    return x if k == 0 else y if k == 1 else z
def nx(j: Nat, k: Nat) -> Real:
    return pick(k, -0.064, 0.063, 0) if j == 0 else pick(k, -0.583, 0.541, -1.502) if j == 1 else pick(k, 0.277, -1.466, 0.774) if j == 2 else pick(k, 0.998, 1.472, 0) if j == 3 else pick(k, -0.583, 0.541, 1.502) if j == 4 else pick(k, 0.277, -1.466, -0.774) if j == 5 else 0
@table(7, 7)
def ndist(a: Nat, b: Nat) -> Real:
    return sqrt(sum((nx(a, k) - nx(b, k)) ** 2 for k in range(3)))
enuc = sum(nz(a) * nz(b) / ndist(a, b) for a in range(6) for b in range(a))
assert all(ndist(i + 1, 0) <= 1.77 and all(j == i or 1.545 <= ndist(i + 1, j + 1) for j in range(5)) and sum(0 if j == i else 2 / ndist(i + 1, j + 1) for j in range(5)) <= 3.44 and sum(1 / (1.5 + 8.5 * (ndist(i + 1, j + 1) / 2) ** 2) for j in range(5)) <= 1 for i in range(5))
assert all(0 < ndist(i + 1, 0) and 0 < ndist(i, 6) and ndist(i, 6) <= 1.8 for i in range(6))

def tdata(i: Nat, j: Nat, a: Nat, b: Nat) -> Real: ...
def dvir() -> Nat: ...
UV = dvir()
@table(9, 9, UV, UV)
def tt(i: Nat, j: Nat, a: Nat, b: Nat) -> Real:
    return tdata(i, j, a, b) - tdata(j, i, a, b) - tdata(i, j, b, a) + tdata(j, i, b, a) if i % 2 + j % 2 + a % 2 + b % 2 == 2 else 0
def kdo(a: Nat, b: Nat) -> Real:
    return real(1) if a == b else 0
cnorm = 1 + 4 * sum(tt(i, j, a, b) * tt(i, j, a, b) for i in range(9) for j in range(9) for a in range(UV) for b in range(UV))
@table(UV, UV)
def gvv(e: Nat, g: Nat) -> Real:
    return 8 * sum(tt(i, j, e, f) * tt(i, j, g, f) for i in range(9) for j in range(9) for f in range(UV))
@table(9, 9)
def ghh(k: Nat, m: Nat) -> Real:
    return 8 * sum(tt(i, k, a, b) * tt(i, m, a, b) for i in range(9) for a in range(UV) for b in range(UV))
@table(9, UV, 9, UV)
def govov(k: Nat, e: Nat, m: Nat, g: Nat) -> Real:
    return kdo(k, m) * gvv(e, g) - 16 * sum(tt(i, m, e, f) * tt(i, k, g, f) for i in range(9) for f in range(UV))
def goooo(i: Nat, j: Nat, k: Nat, l: Nat) -> Real:
    return (kdo(i, k) * kdo(j, l) - kdo(l, i) * kdo(j, k)) * cnorm - kdo(j, l) * ghh(k, i) - kdo(i, k) * ghh(l, j) + kdo(l, i) * ghh(k, j) + kdo(j, k) * ghh(l, i) + 8 * sum(tt(k, l, a, b) * tt(i, j, a, b) for a in range(UV) for b in range(UV))
def gvvvv(e: Nat, f: Nat, g: Nat, h: Nat) -> Real:
    return 8 * sum(tt(i, j, e, f) * tt(i, j, g, h) for i in range(9) for j in range(9))
def gam1(p: Nat, q: Nat) -> Real:
    return (kdo(p, q) * cnorm - ghh(q, p) if q < 9 else 0) if p < 9 else (0 if q < 9 else gvv(p - 9, q - 9))
def gamo(k: Nat, e: Nat, q: Nat, s: Nat) -> Real:
    return (0 if s < 9 else govov(k, e, q, s - 9)) if q < 9 else (-govov(k, e, s, q - 9) if s < 9 else 0)
def gam2(p: Nat, r: Nat, q: Nat, s: Nat) -> Real:
    return (((goooo(p, r, q, s) if s < 9 else 0) if q < 9 else (0 if s < 9 else 4 * tt(p, r, q - 9, s - 9))) if r < 9 else gamo(p, r - 9, q, s)) if p < 9 else (-gamo(r, p - 9, q, s) if r < 9 else ((4 * tt(q, s, p - 9, r - 9) if s < 9 else 0) if q < 9 else (0 if s < 9 else gvvvv(p - 9, r - 9, q - 9, s - 9))))

def odata(p: Nat, a: Nat, j: Nat) -> Real: ...
def upar(k: Nat) -> Nat: ...
def urad() -> Real: ...
UR = urad()
UO = upar(0)
UL = upar(1)
UN = upar(2)
UM = UO + 5
UA = UL * UL
def uL(p: Nat) -> Nat:
    return upar(3) if p < UO else UL
def uN(p: Nat) -> Nat:
    return upar(4) if p < UO else UN
def pA(p: Nat, q: Nat) -> Nat:
    return (uL(p) + uL(q) - 1) * (uL(p) + uL(q) - 1)
@table(2, UN, UN)
def ujac(o: Nat, j: Nat, n: Nat) -> Real:
    return 0 if n < o or j + o < n else sqrt(real((2 * j + 2 * o + 5) * (j + 2 * o + 3) * (j + 2 * o + 4)) / ((j + 1) * (j + 2))) * (-1) ** (j + o + n) * choose(j + 2 * o + 2, n + o + 2) * choose(j + o + 4 + n, n - o)
@table(UM, UA, UN)
def raw0(p: Nat, a: Nat, n: Nat) -> Real:
    return 0 if UN <= n + 1 or (lof(a) != 0 and n == 0) else sum(odata(p, a, j) * ujac(min(a, 1), j, n) for j in range(UN - 1))
@table(UM, UA, UN)
def raw(p: Nat, a: Nat, n: Nat) -> Real:
    return raw0(p, a, n) - (0 if n == 0 else raw0(p, a, n - 1))
@table(UM, UA, UN)
def rawm(p: Nat, a: Nat, n: Nat) -> Real:
    return sum(raw(p, a, m) / (real(m) + n + 3) for m in range(UN))
@table(UM, UM)
def uS(p: Nat, q: Nat) -> Real:
    return sum(raw(p, a, n) * rawm(q, a, n) for a in range(UA) for n in range(UN))
@table(UM, UM)
def uW(i: Nat, j: Nat) -> Real:
    return uS(j, i) - sum(uW(k, j) * uW(k, i) / uW(k, k) for k in range(i))
@table(UM, UM)
def uU(i: Nat, p: Nat) -> Real:
    return (kde(i, p) - sum(uW(k, i) / sqrt(uW(k, k)) * uU(k, p) for k in range(i))) / sqrt(uW(i, i))
@table(UM, UA, UN)
def co(p: Nat, a: Nat, n: Nat) -> Real:
    return sum(uU(p, q) * raw(q, a, n) for q in range(UM))
@table(UM, UA, UN)
def kinv(p: Nat, a: Nat, n: Nat) -> Real:
    return real(n) * sum(co(p, a, m) for m in range(UN)) + (real(lof(a)) * (real(lof(a)) + 1) - real(n) * (real(n) + 1)) * sum(co(p, a, m) / (real(m) + n + 1) for m in range(UN))
@table(UA, pA(UO, UO), UA)
def gtab(b: Nat, c: Nat, a: Nat) -> Real:
    return gaunt(a, b, c)
def xf(p: Nat, c: Nat, b: Nat, n: Nat) -> Real:
    return sum(gtab(b, c, a) * co(p, a, n) for a in range(uL(p) * uL(p)))
@table(UO, pA(0, 0), uL(0) * uL(0), uN(0))
def xv(p: Nat, c: Nat, b: Nat, n: Nat) -> Real:
    return xf(p, c, b, n)
@table(5, pA(UO, UO), UA, UN)
def xo(p: Nat, c: Nat, b: Nat, n: Nat) -> Real:
    return xf(UO + p, c, b, n)
def denf(p: Nat, q: Nat, c: Nat, n: Nat) -> Real:
    return sum((co(q, b, i) * xv(p, c, b, n - i) if p < UO else co(q, b, i) * xo(p - UO, c, b, n - i)) if i <= n and n < i + uN(p) else 0 for b in range(uL(q) * uL(q)) for i in range(uN(q))) if q <= p and c < pA(p, q) and n < uN(q) + uN(p) else 0
@table(UO, UO, pA(0, 0), 2 * uN(0))
def denv(p: Nat, q: Nat, c: Nat, n: Nat) -> Real:
    return denf(p, q, c, n)
@table(5, UM, pA(UO, UO), 2 * UN)
def deno(p: Nat, q: Nat, c: Nat, n: Nat) -> Real:
    return denf(UO + p, q, c, n)
def den(p: Nat, q: Nat, c: Nat, n: Nat) -> Real:
    return denv(p, q, c, n) if p < UO else deno(p - UO, q, c, n)
def potf(p: Nat, q: Nat, c: Nat, m: Nat) -> Real:
    return sum(den(p, q, c, n) * dbl1(lof(c), m, n) for n in range(uN(q) + uN(p))) if q <= p and c < pA(p, q) else 0
@table(UO, UO, pA(0, 0), 2 * uN(0))
def potv(p: Nat, q: Nat, c: Nat, n: Nat) -> Real:
    return potf(p, q, c, n)
@table(5, UM, pA(UO, UO), 2 * UN)
def poto(p: Nat, q: Nat, c: Nat, n: Nat) -> Real:
    return potf(UO + p, q, c, n)
@table(UM, UM, UM, UM)
def erit(p: Nat, q: Nat, r: Nat, s: Nat) -> Real:
    return sum(sum(denv(r, s, c, m) * potv(p, q, c, m) if p < UO else den(r, s, c, m) * poto(p - UO, q, c, m) for m in range(uN(s) + uN(r))) for c in range(pA(r, s))) if q <= p and s <= r and (r < p or (r == p and s <= q)) else 0
def eri2(p: Nat, q: Nat, r: Nat, s: Nat) -> Real:
    return erit(p, q, r, s) if r < p or (r == p and s <= q) else erit(r, s, p, q)
def eri(p: Nat, q: Nat, r: Nat, s: Nat) -> Real:
    return eri2(max(p, q), min(p, q), max(r, s), min(r, s))
@table(pA(UO, UO), 2 * UN)
def vnuc(c: Nat, n: Nat) -> Real:
    return sum(nz(j) * (pot1(ndist(j, 6) / UR, lof(c), n) * yval(c, (nx(j, 0) - nx(6, 0)) / ndist(j, 6), (nx(j, 1) - nx(6, 1)) / ndist(j, 6), (nx(j, 2) - nx(6, 2)) / ndist(j, 6))) for j in range(6))
def vmat(p: Nat, q: Nat) -> Real:
    return sum(den(p, q, c, n) * vnuc(c, n) for c in range(pA(p, q)) for n in range(uN(q) + uN(p)))
@table(UM, UM)
def hone(p: Nat, q: Nat) -> Real:
    return sum(co(q, a, n) * kinv(p, a, n) / 2 for a in range(UA) for n in range(UN)) - UR * vmat(max(p, q), min(p, q))
def so(p: Nat) -> Nat:
    return UM - 1 - p // 2
eup = UR ** 2 * enuc * cnorm + sum(hone(so(p), so(q)) * gam1(p, q) if p % 2 == q % 2 else 0 for p in range(9 + UV) for q in range(9 + UV)) + sum(UR * eri(so(p), so(q), so(r), so(s)) * gam2(p, r, q, s) if p % 2 == q % 2 and r % 2 == s % 2 else 0 for p in range(9 + UV) for q in range(9 + UV) for r in range(9 + UV) for s in range(9 + UV)) / 2
assert 1.8 < UR and 9 + UV <= 2 * UM and UL <= 20 and 0 < UN
assert all(0 < uW(p, p) and uL(p) <= UL and uN(p) <= UN and all((a < uL(p) * uL(p) and n < uN(p)) or co(p, a, n) == 0 for a in range(UA) for n in range(UN)) for p in range(UM))
assert show(eup / cnorm / UR ** 2 + 0.078 * (4 / 3 * pi * UR ** 3)) < 0

def phdata(g: Nat, i: Nat, k: Nat) -> Real: ...
def ydata(g: Nat, X: Nat, i: Nat, k: Nat) -> Real: ...
def bdata(g: Nat, i: Nat, k: Nat) -> Real: ...
def hdata(g: Nat, i: Nat, j: Nat) -> Real: ...
def gB(g: Nat) -> Real:
    return gpar(g, 6)
def gK(g: Nat) -> Real:
    return gpar(g, 7)
def gE(g: Nat) -> Real:
    return gpar(g, 8)
@table(6, 1521)
def ynuc(X: Nat, c: Nat) -> Real:
    return yval(c, (nx(X + 1, 0) - nx(0, 0)) / ndist(X + 1, 0), (nx(X + 1, 1) - nx(0, 1)) / ndist(X + 1, 0), (nx(X + 1, 2) - nx(0, 2)) / ndist(X + 1, 0))
def agl(X: Nat, a: Nat, b: Nat, l: Nat) -> Real:
    return sum(gaunt(a, b, l * l + m) * ynuc(X, l * l + m) for m in range(2 * l + 1))
@table(6, 400, 400, 20)
def agt(X: Nat, a: Nat, b: Nat, t: Nat) -> Real:
    return agl(X, a, b, lof(a) + lof(b) - 2 * t) if t < min(lof(a), lof(b)) + 1 else 0
def gD(g: Nat, X: Nat) -> Real:
    return ndist(X + 1, 0) / gS(g)
@table(GN, 3, 39, 96)
def pot0(g: Nat, X: Nat, l: Nat, n: Nat) -> Real:
    return 0 if n < l or 96 <= n + l else 2 * pi / gD(g, X) * (logint(n + 1, -gD(g, X)) - logint(n + 1, gD(g, X))) if l == 0 else ((pot0(g, X, l - 1, n + 1) + gD(g, X) ** 2 * pot0(g, X, l - 1, n - 1) - pot2(l - 1, n - 1)) * (2 * real(l) - 1) / (2 * gD(g, X)) - (real(l) - 1) * pot0(g, X, l - 2, n)) / l
def kco(s: Real, y: Real, k: Real, j: Nat, p: Nat) -> Real:
    return (1.5 / s ** 2 / k if p == 0 else 1 / s - 3 * y / s / k if p == 1 else -y + (1.5 * y ** 2 + 8.5) / k if p == 2 else -17 * y * s / k if p == 3 else 8.5 * y ** 2 * s ** 2 / k) if j == 0 else (0 if p == 0 else 1.5 / s if p == 1 else -1.5 * y if p == 2 else 8.5 * s if p == 3 else -8.5 * y * s ** 2) if j == 1 else (1.5 if p == 2 else 8.5 * s ** 2 if p == 4 else 0)
def gco(g: Nat, j: Nat, p: Nat) -> Real:
    return kco(gS(g), gY(g), gK(g), j, p)
@table(GN, 3, 3, 39, 56)
def kpot(g: Nat, X: Nat, j: Nat, l: Nat, n: Nat) -> Real:
    return gco(g, j, 0) * pot0(g, X, l, n) + gco(g, j, 1) * pot1(gD(g, X), l, n) + gco(g, j, 2) * pot2(l, n) + gco(g, j, 3) * pot3(gD(g, X), l, n) + gco(g, j, 4) * pot4(gD(g, X), l, n)
def krad(g: Nat, X: Nat, j: Nat, i: Nat, k: Nat, t: Nat) -> Real:
    return sum(cprod(i, k, n) * kpot(g, X, j, lr(i) + lr(k) - 2 * t, n) for n in range(56)) if t < min(lr(i), lr(k)) + 1 else 0
@table(GN, 3, NR, NR, 20)
def krad0(g: Nat, X: Nat, i: Nat, k: Nat, t: Nat) -> Real:
    return krad(g, X, 0, i, k, t)
def wmain(g: Nat, p: Nat, q: Nat) -> Real:
    return sum(krad0(g, X % 3, vI(p), vI(q), t) * agt(X, vA(p), vA(q), t) for X in range(5) for t in range(min(lr(vI(p)), lr(vI(q))) + 1))
def berr(g: Nat) -> Real:
    @table(2, 3, NR, NR, 20)
    def kr(j: Nat, X: Nat, i: Nat, k: Nat, t: Nat) -> Real:
        return krad(g, X, j + 1, i, k, t)
    @table(2, 5, NV, NV)
    def wm(j: Nat, X: Nat, p: Nat, q: Nat) -> Real:
        return sum(kr(j, X % 3, vI(p), vI(q), t) * agt(X, vA(p), vA(q), t) for t in range(min(lr(vI(p)), lr(vI(q))) + 1)) if q <= p else 0
    @table(2, 5, NV, 14)
    def wy(j: Nat, X: Nat, p: Nat, k: Nat) -> Real:
        return sum(wm(j, X, max(p, q), min(p, q)) * ydata(g, X, q, k) for q in range(NV))
    @table(5, 14, 14)
    def gm(X: Nat, m: Nat, k: Nat) -> Real:
        return sum(ydata(g, X, p, m) * wy(1, X, p, k) for p in range(NV))
    return sum(abs(sum(wy(0, X, p, k) + gK(g) * (sum(ovl(p, q) * ydata(g, X, q, k) for q in range(NV)) - ydata(g, X, p, k)) - sum(phdata(g, p, m) * gm(X, m, k) for m in range(14)) / 2 for X in range(5)) - bdata(g, p, k)) for p in range(NV) for k in range(14))
def hred(g: Nat, p: Nat, q: Nat) -> Real:
    return hdata(g, max(p, q), min(p, q))
@table(GN)
def gF(g: Nat) -> Real:
    return 2 * gS(g) ** 2 / gK(g)
assert all(0 < gB(g) and gB(g) <= 0.77 and gB(g) + 1.77 <= gS(g) and 0 < gEta(g) and gEta(g) <= 1 and 0 < gK(g) and gS(g) ** 2 * (1.5 / gB(g) + 1 / (2 * gEta(g)) + 3.44 - 5 * gY(g) + gK(g)) <= gLa(g) and all(sum(phdata(g, p, k) ** 2 for p in range(NV)) <= 4 for k in range(14)) and all(not (28 <= vI(p) and vI(p) < 38) or ydata(g, X, p, k) == 0 for X in range(5) for p in range(NV) for k in range(14)) for g in range(GN))
assert all(GN <= 3 * u + v or show(berr(3 * u + v)) <= gE(3 * u + v) for u in range((GN + 2) // 3) for v in range(3))
assert all(psd(NV, lambda p, q: (adata(g, vI(p), vI(q)) if vA(q) == vA(p) else 0) - gS(g) ** 2 * (2 * wmain(g, p, q) if q < p else wmain(g, p, q) if q == p else 0) + gF(g) * sum(bdata(g, p, k) * phdata(g, q, k) for k in range(14)) - (2.5 * gF(g) * gE(g) if p == q else 0) - (hred(g, p, q) if p < 240 and q < 240 else 0)) for g in range(GN))

def cgdata(L: Nat, M: Nat, a: Nat, b: Nat, k: Nat) -> Real: ...
def wdata(t: Nat, K: Nat, L: Nat, a: Nat, b: Nat, c: Nat, d: Nat, k: Nat) -> Real: ...
def mdata(L: Nat, x: Nat, y: Nat) -> Real: ...
def ppos(L: Nat, i: Nat, j: Nat) -> Nat: ...
def fdata(c: Nat, e: Nat, L: Nat, x: Nat, t: Nat) -> Real: ...
def ladata(c: Nat, i: Nat, j: Nat) -> Real: ...
def shdata(c: Nat, L: Nat, M: Nat, t: Nat) -> Real: ...
def dgroups() -> Nat: ...
def drank() -> Nat: ...
def dpairs() -> Nat: ...
NG = dgroups()
NK = drank()
NP = dpairs()
def tri(L: Nat, a: Nat, b: Nat) -> Nat:
    return 1 if L <= a + b and a <= L + b and b <= L + a else 0
def kd(a: Nat, b: Nat) -> Real:
    return real(1) if a == b else 0
@table(13, 25, 49, 49)
def cg(L: Nat, M: Nat, a: Nat, b: Nat) -> Real:
    return 0 if tri(L, lof(a), lof(b)) == 0 else sum(cgdata(L, M, a, b, k) for k in range(4))
@table(6, 13, 13, 7, 7, 7, 7)
def w6(t: Nat, K: Nat, L: Nat, a: Nat, b: Nat, c: Nat, d: Nat) -> Real:
    return sum(wdata(t, K, L, a, b, c, d, k) for k in range(4))
@table(49, 49, 169)
def gaunt7(a: Nat, b: Nat, c: Nat) -> Real:
    return gaunt(a, b, c)
@table(13)
def fourpi(K: Nat) -> Real:
    return 4 * pi / (2 * real(K) + 1)
def nzr(x: Real) -> Nat:
    return 0 if x == 0 else 1
@table(49, 49, 13, 25)
def cgnz(a: Nat, b: Nat, L: Nat, M: Nat) -> Nat:
    return nzr(cg(L, M, a, b))
def tA0(L: Nat, a: Nat, b: Nat, c: Nat, d: Nat) -> Real:
    return 0 if sum(cgnz(a, b, L, M) * cgnz(c, d, L, M) for M in range(2 * L + 1)) == 0 else sum(cg(L, M, a, b) * cg(L, M, c, d) for M in range(2 * L + 1))
def tA(L: Nat, a: Nat, b: Nat, c: Nat, d: Nat) -> Real:
    return 0 if tri(L, lof(a), lof(b)) * tri(L, lof(c), lof(d)) == 0 else tA0(L, a, b, c, d)
def tT(t: Nat, K: Nat, a: Nat, b: Nat, c: Nat, d: Nat) -> Real:
    return tA(K, a, c, d, b) if t == 0 else tA(K, b, d, c, a) if t == 1 else tA(K, a, d, c, b) if t == 2 else tA(K, b, c, d, a) if t == 3 else kd(K, 0) * (kd(a, c) * kd(b, d)) if t == 4 else fourpi(K) * sum(gaunt7(a, c, K * K + m) * gaunt7(b, d, K * K + m) for m in range(2 * K + 1))
def angerr(a: Nat, b: Nat, c: Nat, d: Nat) -> Real:
    @table(13)
    def A(L: Nat) -> Real:
        return tA(L, a, b, c, d)
    z = sum(abs(A(L)) for L in range(13))
    return sum(abs(tT(t, K, a, b, c, d)) for t in range(6) for K in range(13)) if z == 0 else sum(abs(tT(t, K, a, b, c, d) - sum(w6(t, K, L, lof(a), lof(b), lof(c), lof(d)) * A(L) for L in range(13))) for t in range(6) for K in range(13))
def wmul(t: Nat, K: Nat, L: Nat, i: Nat, j: Nat, k: Nat, l: Nat) -> Real:
    return w6(t, K, L, lr(i), lr(j), lr(k), lr(l))
@table(13, 28, 28, 56)
def rpot(K: Nat, j: Nat, l: Nat, m: Nat) -> Real:
    return sum(cprod(j, l, n) * dbl3(K, m, n) for n in range(56))
def rrad(K: Nat, i: Nat, j: Nat, k: Nat, l: Nat) -> Real:
    return sum(cprod(i, k, m) * rpot(K, j, l, m) for m in range(56))
@table(13, 28, 28, 28, 28)
def tR0(L: Nat, i: Nat, j: Nat, k: Nat, l: Nat) -> Real:
    return rrad(L, i, j, k, l)
def okk(L: Nat, i: Nat, j: Nat, k: Nat, l: Nat) -> Nat:
    return tri(L, lr(i), lr(j)) * tri(L, lr(k), lr(l))
@table(13, 28, 28, 28, 28)
def tR(L: Nat, i: Nat, j: Nat, k: Nat, l: Nat) -> Real:
    return sum(tR0(K, i, j, k, l) * wmul(5, K, L, i, j, k, l) for K in range(13))
def tM(L: Nat, i: Nat, j: Nat, k: Nat, l: Nat) -> Real:
    return mdata(L, max(ppos(L, i, j), ppos(L, k, l)), min(ppos(L, i, j), ppos(L, k, l)))
@table(13, 28, 28, 28, 28)
def tRM(L: Nat, i: Nat, j: Nat, k: Nat, l: Nat) -> Real:
    return 0 if okk(L, i, j, k, l) == 0 else sum(0 if tri(L, lr(u), lr(v)) == 0 else tR(L, i, j, u, v) * tM(L, u, v, k, l) for u in range(28) for v in range(28))
@table(13, 28, 28, 28, 28)
def tMRM(L: Nat, i: Nat, j: Nat, k: Nat, l: Nat) -> Real:
    return 0 if okk(L, i, j, k, l) == 0 else sum(0 if tri(L, lr(u), lr(v)) == 0 else tM(L, u, v, i, j) * tRM(L, u, v, k, l) for u in range(28) for v in range(28))
@table(NG, 2, 13, NP, NK)
def fnz(c: Nat, e: Nat, L: Nat, x: Nat, t: Nat) -> Nat:
    return nzr(fdata(c, e, L, x, t))
@table(NG, 2, 13, NP, NP)
def ytab(c: Nat, e: Nat, L: Nat, x: Nat, y: Nat) -> Real:
    return 0 if sum(fnz(c, e, L, x, t) * fnz(c, e, L, y, t) for t in range(NK)) == 0 else sum(fdata(c, e, L, x, t) * fdata(c, e, L, y, t) for t in range(NK))
def tY(c: Nat, e: Nat, L: Nat, i: Nat, j: Nat, k: Nat, l: Nat) -> Real:
    return ytab(c, e, L, ppos(L, i, j), ppos(L, k, l))
def tC(c: Nat, t: Nat, K: Nat, i: Nat, j: Nat, k: Nat, l: Nat) -> Real:
    return tY(c, 1, K, i, k, l, j) - tY(c, 0, K, i, k, l, j) if t == 0 else tY(c, 1, K, j, l, k, i) - tY(c, 0, K, j, l, k, i) if t == 1 else 2 * tY(c, 1, K, i, l, k, j) if t == 2 else 2 * tY(c, 1, K, j, k, l, i) if t == 3 else ladata(c, i, k) * kd(j, l) + ladata(c, j, l) * kd(i, k)
def tS(c: Nat, L: Nat, i: Nat, j: Nat, k: Nat, l: Nat) -> Real:
    return kd(i, k) * kd(j, l) if okk(L, i, j, k, l) == 0 else 2 * tM(L, i, j, k, l) - tMRM(L, i, j, k, l) + sum(sum(0 if wmul(t, K, L, i, j, k, l) == 0 else tC(c, t, K, i, j, k, l) * wmul(t, K, L, i, j, k, l) for K in range(13)) for t in range(5))
@table(13, 49, 49, 49)
def tA3(L: Nat, a: Nat, b: Nat, c: Nat) -> Real:
    return tA(L, a, b, c, b)
def uY(c: Nat, e: Nat, p: Nat, r: Nat) -> Real:
    return sum(tY(c, e, L, vI(p), vI(q), vI(r), vI(q)) * tA3(L, vA(p), vA(q), vA(r)) for q in range(140) for L in range(13))
@table(NG, 13, 25, 28, 28)
def shf(c: Nat, L: Nat, M: Nat, i: Nat, j: Nat) -> Real:
    return sum(shdata(c, L, M, t) * fdata(c, 0, L, ppos(L, i, j), t) for t in range(NK))
@table(NG, 140, 140)
def uop(c: Nat, p: Nat, r: Nat) -> Real:
    return 2 * sum(shf(c, L, M, vI(p), vI(r)) * cg(L, M, vA(p), vA(r)) for L in range(13) for M in range(2 * L + 1)) - uY(c, 0, p, r) - 3 * uY(c, 1, p, r) - 8 * (ladata(c, vI(p), vI(r)) * kd(vA(p), vA(r)))
@table(NG)
def ucon(c: Nat) -> Real:
    return sum(shdata(c, L, M, t) ** 2 for L in range(13) for M in range(2 * L + 1) for t in range(NK)) + 0.000001
tiny = 1 / real(10) ** 58
assert all(abs(cg(L, M, a, b)) <= 2 for L in range(13) for M in range(25) for a in range(49) for b in range(49))
assert all(angerr(a, b, c, d) <= tiny for a in range(49) for b in range(49) for c in range(49) for d in range(49))
assert all(abs(sum(cg(L, M, a * a + m, b * b + n) * cg(K, J, a * a + m, b * b + n) for m in range(2 * a + 1) for n in range(2 * b + 1)) - (0 if tri(L, a, b) == 0 else kd(L, K) * kd(M, J))) <= tiny for L in range(13) for M in range(2 * L + 1) for K in range(13) for J in range(2 * K + 1) for a in range(7) for b in range(7))
assert all(abs(tR0(L, i, j, k, l)) <= 10000 and abs(tR(L, i, j, k, l)) <= 10000 and abs(tM(L, i, j, k, l)) <= 10000 and abs(tRM(L, i, j, k, l)) <= 10000 for L in range(13) for i in range(28) for j in range(28) for k in range(28) for l in range(28))
assert all(ppos(L, i, j) < NP for L in range(13) for i in range(28) for j in range(28))
assert all(all(abs(ytab(c, e, L, x, y)) <= 1000000 for e in range(2) for L in range(13) for x in range(NP) for y in range(NP)) and all(abs(ladata(c, i, j)) <= 1000000 for i in range(28) for j in range(28)) and psd(140, lambda p, r: ladata(c, vI(p), vI(r)) * kd(vA(p), vA(r))) and all(psd(784, lambda x, y: tS(c, L, x // 28, x % 28, y // 28, y % 28)) for L in range(13)) for c in range(NG))

def sgr(c: Nat) -> Nat: ...
def spar(c: Nat, k: Nat) -> Real: ...
def walldata(c: Nat, a: Nat, b: Nat) -> Real: ...
def ndata(c: Nat, k: Nat, p: Nat) -> Real: ...
def dsub() -> Nat: ...
NS = dsub()
def lpow(a: Real, d: Real, k: Nat, l: Nat) -> Real:
    return (4 * pi if l == 0 else 0) if k == 0 else a * lpow(a, d, k - 1, l) + d * ((real(l) + 1) / (2 * real(l) + 1) * lpow(a, d, k - 1, l + 1) + l / (2 * real(l) + 1) * lpow(a, d, k - 1, l - 1))
def sAl(c: Nat) -> Real:
    return spar(c, 0) / gS(sgr(c)) - 1 + 0.000000001
def sDe(c: Nat) -> Real:
    return ndist(6, 0) / gS(sgr(c))
def sK(g: Nat) -> Real:
    return 2 * (6 * gS(g) + gS(g) ** 2 * (min(1 / (gS(g) - 1.77) + 3.44, 5 / (gS(g) - 1.77)) + gMu(g)))
@table(NS, 20)
def ltau(c: Nat, l: Nat) -> Real:
    return lpow(sAl(c), sDe(c), 1, l) + spar(c, 1) * lpow(sAl(c), sDe(c), 3, l) + spar(c, 2) * lpow(sAl(c), sDe(c), 5, l)
@table(NS, 100, 100)
def wtau(c: Nat, a: Nat, b: Nat) -> Real:
    return sum(ltau(c, lof(a) + lof(b) - 2 * t) * agt(5, a, b, t) for t in range(min(lof(a), lof(b)) + 1))
@table(NS, 100, 100)
def wtk(c: Nat, a: Nat, b: Nat) -> Real:
    return sum(wtau(c, a, k) * walldata(c, k, b) for k in range(100))
def wallm(c: Nat, a: Nat, b: Nat) -> Real:
    return 0 if c == 0 else (real(1) if a == b else 0) + sum(walldata(c, k, a) * (2 * kde(k, b) - wtk(c, k, b)) for k in range(100))
assert GN == NG and 0 < NS and spar(NS, 0) <= 1.8 and sK(sgr(0)) <= 0 and ndist(0, 6) < 1
assert all(28 <= vI(140 + a) and vI(140 + a) < 38 and vA(140 + a) == a for a in range(100))
assert all(c == 0 or (0 <= spar(c, 1) and 0 <= spar(c, 2) and sK(sgr(c)) <= 3 * spar(c, 1) and 3 * spar(c, 1) * ((spar(c, 1) + spar(c, 2) * (sAl(c) + sDe(c)) ** 2) * (2 + (spar(c, 1) + spar(c, 2) * (sAl(c) + sDe(c)) ** 2) * (sAl(c) + sDe(c)) ** 2)) <= 5 * spar(c, 2) and 0.000000001 <= sAl(c) - sDe(c)) for c in range(NS))
assert all(sgr(c) < GN and psd(240, lambda p, q: hred(sgr(c), p, q) + 0.5 * (wallm(c, p - 140, q - 140) if 140 <= p and 140 <= q else 0) + (gS(sgr(c)) * uop(sgr(c), p, q) + sum(ndata(c, k, p) * ndata(c, k, q) for k in range(20)) if p < 140 and q < 140 else 0)) for c in range(NS))
def elow(c: Nat) -> Real:
    return 9 * gMu(sgr(c)) + enuc - (gS(sgr(c)) * ucon(sgr(c)) + 2 * sum(ndata(c, k, p) ** 2 for k in range(20) for p in range(140))) / gS(sgr(c)) ** 2

assert all(0 <= spar(c + 1, 0) and -33.49591 <= elow(c) + 0.078 * (4 / 3 * pi * spar(c + 1, 0) ** 3) for c in range(NS))
assert show(eup / cnorm / UR ** 2 + 0.078 * (4 / 3 * pi * UR ** 3)) < 0
assert eup < UR ** 2 * (-32.5976 - 0.078 * (4 / 3 * pi * UR ** 3)) * cnorm
```

The certificate's arrays, by value or by size: lr: 134; vI: 1356; vA: 1356; dsize = 1356; drad = 134; raddata: 134 × 21; cgdata: 13 × 25 × 49 × 49 × 4; wdata: 6 × 13 × 13 × 7 × 7 × 7 × 7 × 4; mdata: 13 × 416 × 416; ppos: 13 × 28 × 28; fdata: 17 × 2 × 13 × 416 × 68; shdata: 17 × 13 × 25 × 68; drank = 68; dpairs = 416; dgroups = 17; dgr = 17; ladata: 17 × 28 × 28; gpar: 17 × 9; kdata: 17 × 21 × 34 × 37; adata: 17 × 134 × 134; phdata: 17 × 1356 × 14; ydata: 17 × 5 × 1356 × 14; bdata: 17 × 1356 × 14; hdata: 17 × 240 × 240; sgr: 47; spar: 48 × 3; walldata: 47 × 100 × 100; ndata: 47 × 20 × 140; dsub = 47; odata: 53 × 121 × 32; upar = [48, 11, 33, 6, 13]; urad = 2.405; tdata: 9 × 9 × 97 × 97; dvir = 97.

The calls to `show` printed:

```text
[-32.59764841079191102112471 +/- 3.03e-9]
[2.130376347814015356193350e-6 +/- 2.14e-31]
[2.164167148104995336696878e-6 +/- 8.26e-32]
[2.147642725355730071585718e-6 +/- 3.98e-31]
[2.174852610762577023766893e-6 +/- 2.92e-31]
[2.169749118328000238801916e-6 +/- 4.68e-31]
[2.133499485108726107334698e-6 +/- 3.77e-31]
[2.161046705205843278827302e-6 +/- 2.10e-31]
[2.135981651376861119210938e-6 +/- 1.32e-31]
[2.146492883872575652048651e-6 +/- 2.92e-31]
[2.134673356630292891945714e-6 +/- 9.02e-32]
[2.146047498468604915279511e-6 +/- 3.98e-31]
[2.150566613013202368274987e-6 +/- 4.84e-31]
[2.146993258115508470972457e-6 +/- 3.49e-31]
[2.128809570427967997199764e-6 +/- 1.81e-32]
[2.114096494640769059994931e-6 +/- 9.1e-34]
[2.131558736876246652406182e-6 +/- 2.82e-31]
[2.125193987081098671570831e-6 +/- 2.38e-31]
[-32.59764841079191102112471 +/- 3.03e-9]
```

## Proof

Comments that start with `-->` or `/->` are Lean's own output: what is new in the first goal and its hypotheses before the next tactic, apart from very long entries. In them, … is a subterm that hasn't changed since that goal or hypothesis was last shown.

```lean
-- Left out here: 1253 repetitive declarations (Config, unit, unitOf, …, _aux_Proof___macroRules_CH_tacticSc_1).
section
noncomputable section
namespace CH
open QM Finset Numerics Real
macro "rg" : tactic => `(tactic| exact Finset.mem_range.1 (by assumption))
lemma sumc {n : ℕ} {f g : ℕ → ℝ} (h : ∀ i < n, f i = g i) : ∑ i ∈ range n, f i = ∑ i ∈ range n, g i :=
  sum_congr rfl fun i hi => h i (mem_range.1 hi)
lemma suml {n : ℕ} {f g : ℕ → ℝ} (h : ∀ i < n, f i ≤ g i) : ∑ i ∈ range n, f i ≤ ∑ i ∈ range n, g i :=
  sum_le_sum fun i hi => h i (mem_range.1 hi)
lemma sumz {n m : ℕ} {f : ℕ → ℝ} (h : n ≤ m) (z : ∀ i < m, n ≤ i → f i = 0) : ∑ i ∈ range m, f i = ∑ i ∈ range n, f i :=
  (sum_subset (range_mono h) fun i a b => z i (by simpa using a) (by simpa using b)).symm
lemma lof_spec (a : ℕ) : lof a * lof a ≤ a ∧ a < (lof a + 1) * (lof a + 1) := by
  induction a with
  | zero => rw [lof]; simp
  | succ a ih => rw [lof]; simp only [Nat.succ_ne_zero, if_false, Nat.add_sub_cancel]; split_ifs <;> constructor <;> nlinarith
lemma lof_lt {a L : ℕ} : lof a < L ↔ a < L * L := by
  rw [Nat.eq_sqrt.2 (lof_spec a), Nat.sqrt_lt]
lemma lof_eq {l m : ℕ} (h : m < 2 * l + 1) : lof (l * l + m) = l := by
  rw [Nat.eq_sqrt.2 (lof_spec _)]; exact Nat.sqrt_add_eq _ (by omega)
def mof (a : ℕ) : ℤ := a - lof a * lof a - lof a
lemma mof_mem (a : ℕ) : mof a ∈ Icc (-lof a : ℤ) (lof a) := by
  have := lof_spec a; zify at this; simp only [mem_Icc, mof]; /-> this : ↑(lof a) * ↑(lof a) ≤ ↑a ∧ ↑a < (↑(lof a) + 1) * (↑(lof a) + 1)  ⊢ -↑(lof a) ≤ ↑a - ↑(lof a) * ↑(lof a) - ↑(lof a) ∧ ↑a - ↑(lof a) * ↑(lof a) - ↑(lof a) ≤ ↑(lof a) -/ constructor <;> nlinarith
def Y (a : ℕ) : Space → ℝ := solidHarmonic (lof a) (mof a)
@[fun_prop] lemma Y_sm (a) : ContDiff ℝ (⊤ : ℕ∞) (Y a) := contDiff_solidHarmonic _ _
@[fun_prop] lemma Y_c (a) : Continuous (Y a) := (Y_sm a).continuous
lemma Y_eq {l m : ℕ} (h : m < 2 * l + 1) : Y (l * l + m) = solidHarmonic l (m - l) := by
  simp [Y, mof, lof_eq h]
lemma sum_sh (L : ℕ) (f : ℕ → ℝ) : ∑ a ∈ range (L * L), f a = ∑ l ∈ range L, ∑ m ∈ range (2 * l + 1), f (l * l + m) := by
  induction L with
  | zero => simp
  | succ L ih => rw [sum_range_succ _ L, ← ih, ← sum_range_add]; congr 2; ring
def SI (f : Space → ℝ) : ℝ := ∫ ω, f ω ∂solidAngle
section
variable {f g : Space → ℝ}
lemma SI_add (hf : Continuous f) (hg : Continuous g) : SI (fun x => f x + g x) = SI f + SI g :=
  integral_add (integrable_solidAngle hf) (integrable_solidAngle hg)
lemma SI_sub (hf : Continuous f) (hg : Continuous g) : SI (fun x => f x - g x) = SI f - SI g :=
  integral_sub (integrable_solidAngle hf) (integrable_solidAngle hg)
lemma SI_mul (c : ℝ) : SI (fun x => c * f x) = c * SI f := integral_const_mul _ _
lemma SI_sum {ι} (s : Finset ι) {f : ι → Space → ℝ} (hf : ∀ i, Continuous (f i)) : SI (fun x => ∑ i ∈ s, f i x) = ∑ i ∈ s, SI (f i) :=
  integral_finsetSum _ fun i _ => integrable_solidAngle (hf i)
lemma SI_congr (h : ∀ ω, ‖ω‖ = 1 → f ω = g ω) : SI f = SI g := solidAngle_congr h
macro "si" loc:(Lean.Parser.Tactic.location)? : tactic => `(tactic| simp (disch := fun_prop) only [SI_add, SI_sub, SI_mul, SI_sum] $[$loc]?)
lemma Y_on (a b) : SI (fun ω => Y a ω * Y b ω) = if a = b then 1 else 0 := by
  refine (solidHarmonic_orthonormal (mof_mem a) (mof_mem b)).trans (if_congr ?_ rfl rfl)
  --> ⊢ lof a = lof b ∧ mof a = mof b ↔ a = b
  unfold mof; /-> ⊢ lof a = lof b ∧ ↑a - ↑(lof a) * ↑(lof a) - ↑(lof a) = ↑b - ↑(lof b) * ↑(lof b) - ↑(lof b) ↔ a = b -/ grind
structure Hom (l : ℕ) (f : Space → ℝ) : Prop where
  sm : ContDiff ℝ (⊤ : ℕ∞) f
  sc' : ∀ (t : ℝ) x, f (t • x) = t ^ l * f x
lemma Y_hom (a) : Hom (lof a) (Y a) := ⟨Y_sm a, solidHarmonic_smul (mof_mem a)⟩
lemma Y_lap (a x) : lap (Y a) x = 0 := lap_solidHarmonic _ _ _
variable {l n : ℕ}
lemma Hom.mul (h : Hom l f) (k : Hom n g) : Hom (l + n) fun x => f x * g x :=
  ⟨h.1.mul k.1, fun t x => by rw [h.2, k.2]; ring⟩
lemma Hom.eu (h : Hom l f) (x) : pd x f x = l * f x := Harmonic.euler h.1 h.2 x
lemma Hom.const (h : Hom 0 f) (x) : f x = f 0 := by simpa using (h.2 0 x).symm
lemma Hom.pd0 (h : Hom 0 f) (v x) : pd v f x = 0 := by rw [funext h.const]; /-> ⊢ pd v (fun x => f 0) x = 0 -/ simp [pd]
lemma pd_scale (t : ℝ) (v x) : pd v (fun y => f (t • y)) x = t * pd v f (t • x) := by
  simp [pd, fderiv_comp_smul]
lemma Hom.d (h : Hom l f) (v) : Hom (l - 1) (pd v f) := by
  refine ⟨Harmonic.smooth_pd h.1 v, fun t x => ?_⟩
  --> t : ℝ;  x : Space  ⊢ pd v f (t • x) = t ^ (l - 1) * pd v f x
  cases l with
  --> h : Hom 0 f  ⊢ pd v f (t • x) = t ^ (0 - 1) * pd v f x
  | zero => simp [h.pd0]
  | succ l =>
    --> h : Hom (l + 1) f  ⊢ pd v f (t • x) = t ^ (l + 1 - 1) * pd v f x
    have := (Harmonic.smooth_pd h.1 v).continuous
    --> this : Continuous (pd v f)
    refine congrFun (Continuous.ext_on (dense_compl_singleton (0:ℝ)) (f := fun t : ℝ => pd v f (t • x)) (g := fun t => t ^ l * pd v f x) (by fun_prop) (by fun_prop) fun t ht => ?_) t
    --> ht : t ∈ {0}ᶜ  ⊢ (fun t => pd v f (t • x)) t = (fun t => t ^ l * pd v f x) t
    have e := pd_scale (f := f) t v x
    --> e : pd v (fun y => f (t • y)) x = t * pd v f (t • x)
    simp only [h.2, pd_const_mul] at e
    --> e : t ^ (l + 1) * pd v f x = t * pd v f (t • x)
    exact mul_left_cancel₀ (a := t) ht (by linear_combination -e)
lemma lap_d (h : Sm f) (z : ∀ x, lap f x = 0) (v x) : lap (pd v f) x = 0 := by
  have c (g : Space → ℝ) (hg : Sm g) (w) : pd w (pd v g) = pd v (pd w g) := funext fun x => pd_comm hg _
  have : pd v (fun x => lap f x) x = 0 := by simp [z, pd]
  have s (w) := Harmonic.smooth_pd h w
  --> s : ∀ (w : Space), ContDiff ℝ (↑⊤) (pd w f)
  have s2 (w) := Harmonic.smooth_pd (s w) w
  --> s2 : ∀ (w : Space), ContDiff ℝ (↑⊤) (pd w (pd w f))
  simp only [lap, c _ h, c _ (s _), Fin.sum_univ_three] at this ⊢
  --> this : pd v (fun x => pd (unit 0) (pd (unit 0) f) x + pd (unit 1) (pd (unit 1) f) x + pd (unit 2) (pd (unit 2) f) x) x = 0
  --> ⊢ pd v (pd (unit 0) (pd (unit 0) f)) x + pd v (pd (unit 1) (pd (unit 1) f)) x + pd v (pd (unit 2) (pd (unit 2) f)) x = 0
  rwa [Harmonic.pd_add_fun ((s2 _).add (s2 _)) (s2 _), Harmonic.pd_add_fun (s2 _) (s2 _)] at this
lemma Hom.parts (h : Hom l f) (v) : SI (pd v f) = (l + 2) * SI fun ω => inner ℝ v ω * f ω := by
  have := h.1.continuous; have := (h.d v).1.continuous
  rw [← SI_mul, ← sub_eq_zero, ← SI_sub (by fun_prop) (by fun_prop), ← solidAngle_by_parts h.1 v]
  exact SI_congr fun ω _ => by rw [h.eu]; ring
lemma inn_unit (k : Fin 3) (ω : Space) : inner ℝ (unit k) ω = ω k := by simp [unit, EuclideanSpace.inner_single_left]
lemma Hom.green (h : Hom (l + 1) f) (k : Hom n g) (z : ∑ k, SI (pd (unit k) fun x => pd (unit k) f x * g x) = 0) : SI (fun x => f x * g x) = 0 := by
  have := k.1.continuous; have := fun v => (h.d v).1.continuous
  --> this✝ : Continuous g;  this : ∀ (v : Space), Continuous (pd v f)
  simp only [((h.d _).mul k).parts, ← mul_sum, inn_unit] at z
  --> z : ((↑(l + 1 - 1 + n) + 2) * ∑ i, SI fun ω => ω.ofLp i * (pd (unit i) f ω * g ω)) = 0
  rw [← SI_sum _ (by fun_prop)] at z
  --> z : ((↑(l + 1 - 1 + n) + 2) * SI fun x => ∑ i, x.ofLp i * (pd (unit i) f x * g x)) = 0
  simp only [← mul_assoc, ← sum_mul, ← Sphere.pd_eq_sum, h.eu] at z
  --> z : ((↑(l + 1 - 1 + n) + 2) * SI fun x => ↑(l + 1) * f x * g x) = 0
  simp only [mul_assoc, SI_mul] at z
  --> z : (↑(l + 1 - 1 + n) + 2) * (↑(l + 1) * SI fun x => f x * g x) = 0
  exact (mul_eq_zero.1 ((mul_eq_zero.1 z).resolve_left (by positivity))).resolve_left (by positivity)
lemma Hom.perp (h : Hom l f) (z : ∀ x, lap f x = 0) (k : Hom n g) (lt : n < l) : SI (fun x => f x * g x) = 0 := by
  induction l generalizing f g n with
  --> h : Hom 0 f;  lt : n < 0
  | zero => omega
  | succ l ih =>
    --> ih : ∀ {f g : Space → ℝ} {n : ℕ}, Hom l f → (∀ (x : Space), lap f x = 0) → Hom n g → n < l → (SI fun x => f x * g x) = 0
    --> h : Hom (l + 1) f;  lt : n < l + 1
    apply h.green k
    --> ⊢ ∑ k, SI (pd (unit k) fun x => pd (unit k) f x * g x) = 0
    have := k.1.continuous; have := fun v => (h.d v).1.continuous; have := fun v => (k.d v).1.continuous
    --> this✝¹ : Continuous g;  this✝ : ∀ (v : Space), Continuous (pd v f)
    --> this : ∀ (v : Space), Continuous (pd v g)
    have c := fun v => ((h.d v).d v).1.continuous
    --> c : ∀ (v : Space), Continuous (pd v (pd v f))
    have e (v) : SI (pd v fun x => pd v f x * g x) = SI fun x => pd v (pd v f) x * g x := by
      rw [Harmonic.pd_mul_fun (h.d v).1 k.1, SI_add ((c v).fun_mul k.1.continuous) (by fun_prop), add_eq_left]
      --> ⊢ (SI fun x => pd v f x * pd v g x) = 0
      cases n with
      --> k : Hom 0 g;  lt : 0 < l + 1
      | zero => simp [k.pd0, SI]
      --> k : Hom (n + 1) g;  lt : n + 1 < l + 1
      | succ n => exact ih (h.d v) (lap_d h.1 z v) (k.d v) (by omega)
    simp only [e]; rw [← SI_sum _ fun i => (c _).fun_mul k.1.continuous]
    --> ⊢ (SI fun x => ∑ i, pd (unit i) (pd (unit i) f) x * g x) = 0
    unfold lap at z; /-> z : ∀ (x : Space), ∑ k, pd (unit k) (pd (unit k) f) x = 0 -/ simp [← sum_mul, z, SI]
lemma Hom.odd (h : Hom (2 * l + 1) f) : SI f = 0 := by
  have o : Hom 0 fun _ => 1 := ⟨contDiff_const, by simp⟩
  --> o : Hom 0 fun x => 1
  induction l generalizing f with
  --> h : Hom (2 * 0 + 1) f
  | zero => simpa using h.green o (by simp [SI, (h.d _).pd0])
  --> ih : ∀ {f : Space → ℝ}, Hom (2 * l + 1) f → SI f = 0;  h : Hom (2 * (l + 1) + 1) f
  | succ l ih => simpa using h.green o (sum_eq_zero fun k _ => by simpa using ih ((h.d _).d _))
lemma pd_ip (x v ω : Space) (n : ℕ) : pd v (fun ω => inner ℝ x ω ^ n) ω = n * inner ℝ x ω ^ (n - 1) * inner ℝ x v := by
  have := ((innerSL ℝ x).hasFDerivAt (x := ω)).pow n
  simp only [innerSL_apply_apply] at this
  simp [pd, this.fderiv]
lemma fh0 (n l : ℕ) : ∃ c : ℝ, ∀ f, Hom l f → (∀ x, lap f x = 0) → ∀ x : Space, ‖x‖ = 1 → SI (fun ω => inner ℝ x ω ^ n * f ω) = c * f x := by
  induction n using Nat.strong_induction_on generalizing l with | _ n ih => ?_
  --> ih : ∀ m < n, ∀ (l : ℕ), ∃ c, ∀ (f : Space → ℝ), Hom l f → (∀ (x : Space), lap f x = 0) → ∀ (x : Space), ‖x‖ = 1 → (SI fun ω => inner ℝ x ω ^ m * f ω) = c * f x
  rcases n with _ | n
  --> ih : ∀ m < 0, ∀ (l : ℕ), ∃ c, ∀ (f : Space → ℝ), Hom l f → (∀ (x : Space), lap f x = 0) → ∀ (x : Space), ‖x‖ = 1 → (SI fun ω => inner ℝ x ω ^ m * f ω) = c * f x
  --> ⊢ ∃ c, ∀ (f : Space → ℝ), Hom l f → (∀ (x : Space), lap f x = 0) → ∀ (x : Space), ‖x‖ = 1 → (SI fun ω => inner ℝ x ω ^ 0 * f ω) = c * f x
  · rcases l with _ | l
    --> ⊢ ∃ c, ∀ (f : Space → ℝ), Hom 0 f → …
    · exact ⟨SI fun _ => 1, fun f h _ x _ => by rw [mul_comm, ← SI_mul]; /-> f : Space → ℝ;  h : Hom 0 f;  x✝¹ : ∀ (x : Space), lap f x = 0;  x : Space;  x✝ : ‖x‖ = 1  ⊢ (SI fun ω => inner ℝ x ω ^ 0 * f ω) = SI fun x_1 => f x * 1 -/ exact SI_congr fun ω _ => by simp [h.const ω, h.const x]⟩
    --> ⊢ ∃ c, ∀ (f : Space → ℝ), Hom (l + 1) f → …
    · exact ⟨0, fun f h z x _ => by simpa using h.perp z (n := 0) (g := fun _ => 1) ⟨contDiff_const, by simp⟩ (by omega)⟩
  --> ih : ∀ m < n + 1, …
  --> ⊢ ∃ c, ∀ (f : Space → ℝ), Hom l f → (∀ (x : Space), lap f x = 0) → ∀ (x : Space), ‖x‖ = 1 → (SI fun ω => inner ℝ x ω ^ (n + 1) * f ω) = c * f x
  obtain ⟨a, ha⟩ := ih (n - 1) (by omega) l
  --> a : ℝ
  --> ha : ∀ (f : Space → ℝ), Hom l f → (∀ (x : Space), lap f x = 0) → ∀ (x : Space), ‖x‖ = 1 → (SI fun ω => inner ℝ x ω ^ (n - 1) * f ω) = a * f x
  obtain ⟨b, hb⟩ := ih n (by omega) (l - 1)
  --> b : ℝ
  --> hb : ∀ (f : Space → ℝ), Hom (l - 1) f → (∀ (x : Space), lap f x = 0) → ∀ (x : Space), ‖x‖ = 1 → (SI fun ω => inner ℝ x ω ^ n * f ω) = b * f x
  refine ⟨(n * a + l * b) / (n + l + 2), fun f h z x hx => ?_⟩
  --> f : Space → ℝ;  h : Hom l f;  z : ∀ (x : Space), lap f x = 0;  x : Space;  hx : ‖x‖ = 1
  --> ⊢ (SI fun ω => inner ℝ x ω ^ (n + 1) * f ω) = (↑n * a + ↑l * b) / (↑n + ↑l + 2) * f x
  have k : Hom n fun ω => inner ℝ x ω ^ n := ⟨(contDiff_const.inner ℝ contDiff_id).pow n, fun t y => by simp [inner_smul_right, mul_pow]⟩
  have e := (k.mul h).parts x
  --> e : SI (pd x fun x_1 => inner ℝ x x_1 ^ n * f x_1) = (↑(n + l) + 2) * SI fun ω => inner ℝ x ω * (inner ℝ x ω ^ n * f ω)
  have := h.1.continuous; have := (h.d x).1.continuous
  --> this✝ : Continuous f;  this : Continuous (pd x f)
  simp only [Harmonic.pd_mul_fun k.1 h.1, pd_ip, real_inner_self_eq_norm_sq, hx, one_pow, mul_one, mul_assoc] at e
  --> e : (SI fun x_1 => ↑n * (inner ℝ x x_1 ^ (n - 1) * f x_1) + inner ℝ x x_1 ^ n * pd x f x_1) = …
  si at e
  --> e : ((↑n * SI fun x_1 => inner ℝ x x_1 ^ (n - 1) * f x_1) + SI fun x_1 => inner ℝ x x_1 ^ n * pd x f x_1) = …
  rw [ha f h z x hx, hb _ (h.d x) (lap_d h.1 z x) x hx, h.eu] at e
  --> e : ↑n * (a * f x) + b * (↑l * f x) = (↑(n + l) + 2) * SI fun ω => inner ℝ x ω * (inner ℝ x ω ^ n * f ω)
  simp only [pow_succ', mul_assoc]; push_cast at e
  --> e : ↑n * (a * f x) + b * (↑l * f x) = (↑n + ↑l + 2) * SI fun ω => inner ℝ x ω * (inner ℝ x ω ^ n * f ω)
  --> ⊢ (SI fun ω => inner ℝ x ω * (inner ℝ x ω ^ n * f ω)) = (↑n * a + ↑l * b) / (↑n + ↑l + 2) * f x
  rw [div_mul_eq_mul_div, eq_div_iff (by positivity)]; /-> ⊢ (SI fun ω => inner ℝ x ω * (inner ℝ x ω ^ n * f ω)) * (↑n + ↑l + 2) = (↑n * a + ↑l * b) * f x -/ linarith
end
def Pl (l : ℕ) (c : ℝ) := legendreFactor 0 c 1 l
@[simp] lemma Pl0 (c) : Pl 0 c = 1 := by simp [Pl, legendreFactor]
@[simp] lemma Pl1 (c) : Pl 1 c = c := by simp [Pl, legendreFactor]
lemma Pl2 (l c) : Pl (l + 2) c = ((2 * l + 3) * c * Pl (l + 1) c - (l + 1) * Pl l c) / (l + 2) := by simp [Pl, legendreFactor]
lemma Pl_rec (l : ℕ) (c) : c * Pl l c = (l + 1) / (2 * l + 1) * Pl (l + 1) c + l / (2 * l + 1) * Pl (l - 1) c := by
  cases l <;> simp [Pl2]; /-> ⊢ c * Pl (n✝ + 1) c = (↑n✝ + 1 + 1) / (2 * (↑n✝ + 1) + 1) * (((2 * ↑n✝ + 3) * c * Pl (n✝ + 1) c - (↑n✝ + 1) * Pl n✝ c) / (↑n✝ + 2)) + (↑n✝ + 1) / (2 * (↑n✝ + 1) + 1) * Pl n✝ c -/ field
@[fun_prop] lemma Pl_c (l) : Continuous (Pl l) := by
  induction l using Nat.twoStepInduction with
  | zero => rw [funext Pl0]; fun_prop
  | one => rw [funext Pl1]; fun_prop
  | more l a b => rw [funext (Pl2 l)]; fun_prop
lemma Pl_one (l) : Pl l 1 = 1 := by
  induction l using Nat.twoStepInduction <;> simp [Pl2, *]; field
def ez : Space := unit 2
lemma ez_n : ‖ez‖ = 1 := by simp [ez, unit]
lemma zonal (l : ℕ) : ∃ a c, lof a = l ∧ c ≠ 0 ∧ Y a ez = c ∧ ∀ ω : Space, ‖ω‖ = 1 → Y a ω = c * Pl l (ω 2) := by
  have e (ω : Space) (h : ‖ω‖ = 1) : Y (l * l + l) ω = Harmonic.scale l 0 * Pl l (ω 2) := by
    rw [Y_eq (by omega)]; /-> ⊢ solidHarmonic l (↑l - ↑l) ω = Harmonic.scale l 0 * Pl l (ω.ofLp 2) -/ simp [solidHarmonic, Harmonic.scale, h, Pl]
  exact ⟨_, _, lof_eq (by omega), by unfold Harmonic.scale; positivity, by rw [e _ ez_n]; simp [ez, unit, Pl_one], e⟩
lemma SI_z {k : ℝ → ℝ} (h : Continuous k) : SI (fun ω => k (ω 2)) = 2 * π * ∫ c in (-1)..1, k c := by
  rw [SI, integral_solidAngle (by fun_prop)]
  --> ⊢ ∫ (θ : ℝ) in 0..π, ∫ (φ : ℝ) in -π..π, sin θ * k ((direction θ φ).ofLp 2) = 2 * π * ∫ (c : ℝ) in -1..1, k c
  have := intervalIntegral.integral_comp_mul_deriv (a := 0) (b := π) (fun x _ => hasDerivAt_cos x) (by fun_prop) h
  --> this : ∫ (x : ℝ) in 0..π, (k ∘ cos) x * -sin x = ∫ (x : ℝ) in cos 0..cos π, k x
  simp only [cos_zero, cos_pi] at this
  --> this : ∫ (x : ℝ) in 0..π, (k ∘ cos) x * -sin x = ∫ (x : ℝ) in 1..-1, k x
  rw [intervalIntegral.integral_symm 1, ← this, ← intervalIntegral.integral_neg, ← intervalIntegral.integral_const_mul]
  --> ⊢ … = ∫ (x : ℝ) in 0..π, 2 * π * -((k ∘ cos) x * -sin x)
  congr 1; ext θ; simp [direction]; /-> θ : ℝ  ⊢ sin θ * ((π + π) * k (cos θ)) = 2 * π * (k (cos θ) * sin θ) -/ ring
def lam (k : ℝ → ℝ) (l : ℕ) := 2 * π * ∫ c in (-1)..1, k c * Pl l c
lemma ip_mem {x ω : Space} (h : ‖x‖ = 1) (k : ‖ω‖ = 1) : inner ℝ x ω ∈ Set.Icc (-1:ℝ) 1 :=
  abs_le.1 (by simpa [h, k] using abs_real_inner_le_norm x ω)
lemma fh1 (a : ℕ) {x : Space} (hx : ‖x‖ = 1) (p : Polynomial ℝ) : SI (fun ω => p.eval (inner ℝ x ω) * Y a ω) = Y a x * SI fun ω => p.eval (inner ℝ ez ω) * Pl (lof a) (ω 2) := by
  induction p using Polynomial.induction_on' with
  --> q : Polynomial ℝ
  --> h : (SI fun ω => Polynomial.eval (inner ℝ x ω) p * Y a ω) = Y a x * SI fun ω => Polynomial.eval (inner ℝ ez ω) p * Pl (lof a) (ω.ofLp 2)
  --> k : (SI fun ω => Polynomial.eval (inner ℝ x ω) q * Y a ω) = Y a x * SI fun ω => Polynomial.eval (inner ℝ ez ω) q * Pl (lof a) (ω.ofLp 2)
  --> ⊢ (SI fun ω => Polynomial.eval (inner ℝ x ω) (p + q) * Y a ω) = Y a x * SI fun ω => Polynomial.eval (inner ℝ ez ω) (p + q) * Pl (lof a) (ω.ofLp 2)
  | add p q h k => simp only [Polynomial.eval_add, add_mul]; si; rw [h, k]; /-> ⊢ ((Y a x * SI fun ω => Polynomial.eval (inner ℝ ez ω) p * Pl (lof a) (ω.ofLp 2)) + Y a x * SI fun ω => Polynomial.eval (inner ℝ ez ω) q * Pl (lof a) (ω.ofLp 2)) = Y a x * ((SI fun x => Polynomial.eval (inner ℝ ez x) p * Pl (lof a) (x.ofLp 2)) + SI fun x => Polynomial.eval (inner ℝ ez x) q * Pl (lof a) (x.ofLp 2)) -/ ring
  | monomial n t =>
    --> n : ℕ;  t : ℝ
    --> ⊢ (SI fun ω => Polynomial.eval (inner ℝ x ω) ((Polynomial.monomial n) t) * Y a ω) = Y a x * SI fun ω => Polynomial.eval (inner ℝ ez ω) ((Polynomial.monomial n) t) * Pl (lof a) (ω.ofLp 2)
    obtain ⟨c, h⟩ := fh0 n (lof a)
    --> c : ℝ
    --> h : ∀ (f : Space → ℝ), Hom (lof a) f → (∀ (x : Space), lap f x = 0) → ∀ (x : Space), ‖x‖ = 1 → (SI fun ω => inner ℝ x ω ^ n * f ω) = c * f x
    obtain ⟨b, d, e, d0, e1, e2⟩ := zonal (lof a)
    --> b : ℕ;  d : ℝ;  e : lof b = lof a;  d0 : d ≠ 0;  e1 : Y b ez = d
    --> e2 : ∀ (ω : Space), ‖ω‖ = 1 → Y b ω = d * Pl (lof a) (ω.ofLp 2)
    have : SI (fun ω => inner ℝ ez ω ^ n * Pl (lof a) (ω 2)) = c := by
      apply mul_left_cancel₀ d0
      --> ⊢ (d * SI fun ω => inner ℝ ez ω ^ n * Pl (lof a) (ω.ofLp 2)) = d * c
      rw [← SI_mul, mul_comm d c, ← e1, ← h _ (e ▸ Y_hom b) (Y_lap b) _ ez_n]
      --> ⊢ (SI fun x => Y b ez * (inner ℝ ez x ^ n * Pl (lof a) (x.ofLp 2))) = SI fun ω => inner ℝ ez ω ^ n * Y b ω
      exact SI_congr fun ω w => by rw [e2 ω w, e1]; /-> ω : Space;  w : ‖ω‖ = 1  ⊢ d * (inner ℝ ez ω ^ n * Pl (lof a) (ω.ofLp 2)) = inner ℝ ez ω ^ n * (d * Pl (lof a) (ω.ofLp 2)) -/ ring
    simp only [Polynomial.eval_monomial, mul_assoc, SI_mul, this, h _ (Y_hom a) (Y_lap a) x hx]; /-> ⊢ t * (c * Y a x) = Y a x * (t * c) -/ ring
lemma fh2 (a : ℕ) {x : Space} (hx : ‖x‖ = 1) {k : ℝ → ℝ} (h : Continuous k) : SI (fun ω => k (inner ℝ x ω) * Y a ω) = lam k (lof a) * Y a x := by
  choose p hp using fun n : ℕ => exists_polynomial_near_of_continuousOn (-1) 1 k h.continuousOn (1 / (n + 1)) (by positivity)
  --> p : ℕ → Polynomial ℝ
  --> hp : ∀ (n : ℕ), ∀ x ∈ Set.Icc (-1) 1, |Polynomial.eval x (p n) - k x| < 1 / (↑n + 1)
  have T (x : Space) (hx : ‖x‖ = 1) (g : Space → ℝ) (hg : Continuous g) : Filter.Tendsto (fun n => SI fun ω => (p n).eval (inner ℝ x ω) * g ω) .atTop (nhds (SI fun ω => k (inner ℝ x ω) * g ω)) := by
    rw [← tendsto_sub_nhds_zero_iff]
    --> ⊢ Filter.Tendsto (fun x_1 => (SI fun ω => Polynomial.eval (inner ℝ x ω) (p x_1) * g ω) - SI fun ω => k (inner ℝ x ω) * g ω) Filter.atTop (nhds 0)
    refine squeeze_zero_norm (a := fun n : ℕ => 1 / (n + 1 : ℝ) * SI fun ω => |g ω|) (fun n => ?_) (by simpa using (tendsto_one_div_add_atTop_nhds_zero_nat (𝕜 := ℝ)).mul_const (SI fun ω => |g ω|))
    --> n : ℕ
    --> ⊢ ‖(SI fun ω => Polynomial.eval (inner ℝ x ω) (p n) * g ω) - SI fun ω => k (inner ℝ x ω) * g ω‖ ≤ 1 / (↑n + 1) * SI fun ω => |g ω|
    rw [← SI_sub (by fun_prop) (by fun_prop), ← SI_mul]
    --> ⊢ ‖SI fun x_1 => Polynomial.eval (inner ℝ x x_1) (p n) * g x_1 - k (inner ℝ x x_1) * g x_1‖ ≤ SI fun x => 1 / (↑n + 1) * |g x|
    refine norm_integral_le_of_norm_le (integrable_solidAngle (by fun_prop)) (Sphere.ae_norm.mono fun ω w => ?_)
    --> ω : Space;  w : ‖ω‖ = 1
    --> ⊢ ‖Polynomial.eval (inner ℝ x ω) (p n) * g ω - k (inner ℝ x ω) * g ω‖ ≤ 1 / (↑n + 1) * |g ω|
    simp only [← sub_mul, norm_mul, Real.norm_eq_abs]; gcongr; /-> ⊢ |Polynomial.eval (inner ℝ x ω) (p n) - k (inner ℝ x ω)| ≤ 1 / (↑n + 1) -/ exact (hp n _ (ip_mem hx w)).le
  rw [tendsto_nhds_unique (T x hx _ (Y_c a)) (((T ez ez_n (fun ω => Pl (lof a) (ω 2)) (by fun_prop)).const_mul (Y a x)).congr fun n => (fh1 a hx _).symm), lam, ← SI_z (by fun_prop), mul_comm]
  --> ⊢ (SI fun ω => k (inner ℝ ez ω) * Pl (lof a) (ω.ofLp 2)) * Y a x = (SI fun ω => k (ω.ofLp 2) * Pl (lof a) (ω.ofLp 2)) * Y a x
  simp only [ez, inn_unit]
lemma lam_congr {k j : ℝ → ℝ} (h : ∀ c ∈ Set.Icc (-1:ℝ) 1, k c = j c) (l) : lam k l = lam j l := by
  unfold lam; congr 1; /-> ⊢ ∫ (c : ℝ) in -1..1, k c * Pl l c = ∫ (c : ℝ) in -1..1, j c * Pl l c -/ exact intervalIntegral.integral_congr fun c hc => by simp [h c (by simpa using hc)]
lemma fh (a : ℕ) {x : Space} (hx : ‖x‖ = 1) {k : ℝ → ℝ} (h : ContinuousOn k (.Icc (-1) 1)) : SI (fun ω => k (inner ℝ x ω) * Y a ω) = lam k (lof a) * Y a x := by
  have e (c) (hc : c ∈ Set.Icc (-1:ℝ) 1) : k c = Set.IccExtend (by norm_num : (-1:ℝ) ≤ 1) (fun c => k c) c := by rw [Set.IccExtend_of_mem _ _ hc]
  rw [lam_congr e, ← fh2 a hx (Continuous.Icc_extend' (h.comp_continuous continuous_subtype_val fun c => c.2) : Continuous (Set.IccExtend _ fun c : Set.Icc (-1:ℝ) 1 => k c))]
  --> ⊢ (SI fun ω => k (inner ℝ x ω) * Y a ω) = SI fun ω => Set.IccExtend ⋯ (fun c => k ↑c) (inner ℝ x ω) * Y a ω
  exact SI_congr fun ω w => by rw [e _ (ip_mem hx w)]
def Gn (a b c : ℕ) := SI fun ω => Y c ω * (Y a ω * Y b ω)
lemma Gn_z {a b c} (h : lof a + lof b < lof c) : Gn a b c = 0 := (Y_hom c).perp (Y_lap c) ((Y_hom a).mul (Y_hom b)) h
lemma Gn_tri {a b c} (h : Gn a b c ≠ 0) : ∃ t < min (lof a) (lof b) + 1, lof a + lof b - 2 * t = lof c := by
  have h1 := mt Gn_z h
  --> h1 : ¬lof a + lof b < lof c
  have h2 := mt (@Gn_z c b a) (by rwa [show Gn c b a = Gn a b c from SI_congr fun _ _ => by ring])
  --> h2 : ¬lof c + lof b < lof a
  have h3 := mt (@Gn_z a c b) (by rwa [show Gn a c b = Gn a b c from SI_congr fun _ _ => by ring])
  --> h3 : ¬lof a + lof c < lof b
  obtain ⟨k, e | e⟩ := Nat.even_or_odd' (lof c + (lof a + lof b))
  --> k : ℕ;  e : lof c + (lof a + lof b) = 2 * k
  · exact ⟨k - lof c, by omega⟩
  --> k : ℕ;  e : lof c + (lof a + lof b) = 2 * k + 1
  · exact absurd (Hom.odd (e ▸ (Y_hom c).mul ((Y_hom a).mul (Y_hom b)))) h
lemma YY_ae {a b L : ℕ} (h : lof a + lof b < L) : ∀ᵐ ω ∂solidAngle, Y a ω * Y b ω = ∑ c ∈ range (L * L), Gn a b c * Y c ω := by
  refine (solidHarmonic_basis.complete (fun ω => Y a ω * Y b ω - ∑ c ∈ range (L * L), Gn a b c * Y c ω) (Sphere.memLp (by fun_prop)) ?_).mono fun ω h => sub_eq_zero.1 h
  --> ⊢ ∀ (i : (l : ℕ) × ↥(Icc (-↑l) ↑l)), ∫ (x : Space), solidHarmonic i.fst (↑i.snd) x * (Y a x * Y b x - ∑ c ∈ range (L * L), Gn a b c * Y c x) ∂solidAngle = 0
  rintro ⟨l, m, hm⟩
  --> l : ℕ;  m : ℤ;  hm : m ∈ Icc (-↑l) ↑l
  --> ⊢ ∫ (x : Space), solidHarmonic ⟨l, ⟨m, hm⟩⟩.fst (↑⟨l, ⟨m, hm⟩⟩.snd) x * … ∂solidAngle = 0
  obtain ⟨d, e⟩ : ∃ d, solidHarmonic l m = Y d := ⟨l * l + (m + l).toNat, by rw [mem_Icc] at hm; rw [Y_eq (by omega)]; congr 1; /-> hm : -↑l ≤ m ∧ m ≤ ↑l  ⊢ m = ↑(m + ↑l).toNat - ↑l -/ omega⟩
  change SI (fun x => solidHarmonic l m x * _) = 0
  --> ⊢ (SI fun x => solidHarmonic l m x * (Y a x * Y b x - ∑ c ∈ range (L * L), Gn a b c * Y c x)) = 0
  simp only [e, mul_sub, mul_sum, mul_left_comm _ (Gn _ _ _)]; si
  --> ⊢ ((SI fun x => Y d x * (Y a x * Y b x)) - ∑ x ∈ range (L * L), Gn a b x * SI fun x_1 => Y d x_1 * Y x x_1) = 0
  change Gn a b d - _ = 0
  --> ⊢ (Gn a b d - ∑ x ∈ range (L * L), Gn a b x * SI fun x_1 => Y d x_1 * Y x x_1) = 0
  simp only [Y_on, mul_ite, mul_one, mul_zero, sum_ite_eq, mem_range, ← lof_lt]
  --> ⊢ (Gn a b d - if lof d < L then Gn a b d else 0) = 0
  split_ifs; simp; rw [Gn_z (by omega)]; /-> h✝ : ¬lof d < L  ⊢ 0 - 0 = 0 -/ simp
lemma sum_tri (a b : ℕ) (f g : ℕ → ℝ) : ∑ c ∈ range ((lof a + lof b + 1) * (lof a + lof b + 1)), Gn a b c * (f (lof c) * g c) =
    ∑ t ∈ range (min (lof a) (lof b) + 1), f (lof a + lof b - 2 * t) * (fun l => ∑ m ∈ range (2 * l + 1), Gn a b (l * l + m) * g (l * l + m)) (lof a + lof b - 2 * t) := by
  rw [sum_sh]; symm
  --> ⊢ … = ∑ l ∈ range (lof a + lof b + 1), ∑ m ∈ range (2 * l + 1), Gn a b (l * l + m) * (f (lof (l * l + m)) * g (l * l + m))
  refine sum_of_injOn (fun t => lof a + lof b - 2 * t) (fun x hx y hy => by simp at *; omega) (fun x _ => by simp) (fun l _ h => sum_eq_zero fun m hm => ?_) fun t _ => ?_
  --> l : ℕ;  x✝ : l ∈ range (lof a + lof b + 1)
  --> h : l ∉ (fun t => lof a + lof b - 2 * t) '' ↑(range (min (lof a) (lof b) + 1));  m : ℕ
  --> hm : m ∈ range (2 * l + 1)  ⊢ Gn a b (l * l + m) * (f (lof (l * l + m)) * g (l * l + m)) = 0
  · by_contra n
    --> n : ¬Gn a b (l * l + m) * (f (lof (l * l + m)) * g (l * l + m)) = 0  ⊢ False
    obtain ⟨t, ht, e⟩ := Gn_tri (left_ne_zero_of_mul n)
    --> t : ℕ;  ht : t < min (lof a) (lof b) + 1;  e : lof a + lof b - 2 * t = lof (l * l + m)
    exact h ⟨t, by simpa using ht, e.trans (lof_eq (by rg))⟩
  --> t : ℕ;  x✝ : t ∈ range (min (lof a) (lof b) + 1)
  --> ⊢ … = ∑ m ∈ range (2 * (lof a + lof b - 2 * t) + 1), Gn a b ((lof a + lof b - 2 * t) * (lof a + lof b - 2 * t) + m) * (f (lof ((lof a + lof b - 2 * t) * (lof a + lof b - 2 * t) + m)) * g ((lof a + lof b - 2 * t) * (lof a + lof b - 2 * t) + m))
  · simp only [mul_sum]; /-> ⊢ ∑ i ∈ …, f (lof a + lof b - 2 * t) * (Gn a b (… + i) * g (… + i)) = ∑ m ∈ range (2 * (lof a + lof b - 2 * t) + 1), Gn a b … * (f (lof ((lof a + lof b - 2 * t) * (lof a + lof b - 2 * t) + m)) * g ((lof a + lof b - 2 * t) * (lof a + lof b - 2 * t) + m)) -/ exact sumc fun m hm => by rw [lof_eq hm]; /-> m : ℕ;  hm : m < 2 * (lof a + lof b - 2 * t) + 1  ⊢ f (lof a + lof b - 2 * t) * (… * …) = Gn a b ((lof a + lof b - 2 * t) * (lof a + lof b - 2 * t) + m) * (f (lof a + lof b - 2 * t) * g ((lof a + lof b - 2 * t) * (lof a + lof b - 2 * t) + m)) -/ ring
end CH
end
end

-- Module Gaunt
section
noncomputable section
namespace CH
open QM Finset Numerics Real
section
variable {f g : ℝ → ℝ} {a b : ℝ}
lemma II_add (hf : Continuous f) (hg : Continuous g) : ∫ x in a..b, f x + g x = (∫ x in a..b, f x) + ∫ x in a..b, g x :=
  intervalIntegral.integral_add (hf.intervalIntegrable ..) (hg.intervalIntegrable ..)
lemma II_sub (hf : Continuous f) (hg : Continuous g) : ∫ x in a..b, f x - g x = (∫ x in a..b, f x) - ∫ x in a..b, g x :=
  intervalIntegral.integral_sub (hf.intervalIntegrable ..) (hg.intervalIntegrable ..)
lemma II_mul (c : ℝ) : ∫ x in a..b, c * f x = c * ∫ x in a..b, f x := intervalIntegral.integral_const_mul ..
lemma II_sum {ι} (s : Finset ι) {f : ι → ℝ → ℝ} (hf : ∀ i, Continuous (f i)) : ∫ x in a..b, ∑ i ∈ s, f i x = ∑ i ∈ s, ∫ x in a..b, f i x :=
  intervalIntegral.integral_finsetSum fun i _ => (hf i).intervalIntegrable ..
lemma II_eq (g : ℝ → ℝ) (h : ∀ x, f x = g x) : ∫ x in a..b, f x = ∫ x in a..b, g x := by simp only [h]
lemma II_ftc (h : ∀ x, HasDerivAt g (f x) x) (c : Continuous f) : ∫ x in a..b, f x = g b - g a :=
  intervalIntegral.integral_eq_sub_of_hasDerivAt (fun x _ => h x) (c.intervalIntegrable ..)
end
macro "ii" loc:(Lean.Parser.Tactic.location)? : tactic => `(tactic| simp (disch := fun_prop) only [II_add, II_sub, II_mul, II_sum, intervalIntegral.integral_div] $[$loc]?)
lemma mab_eq (a) : (mof a).natAbs = mab a := by
  unfold mab mof; rw [← Nat.cast_mul]; /-> ⊢ (↑a - ↑(lof a * lof a) - ↑(lof a)).natAbs = a - (lof a * lof a + lof a) + (lof a * lof a + lof a - a) -/ omega
lemma mab_le (a) : mab a ≤ lof a := by have := mem_Icc.1 (mof_mem a); rw [← mab_eq]; /-> this : -↑(lof a) ≤ mof a ∧ mof a ≤ ↑(lof a)  ⊢ (mof a).natAbs ≤ lof a -/ omega
lemma pha_eq (a) : pha a = if 0 ≤ mof a then 0 else 3 := by
  unfold pha mof; rw [← Nat.cast_mul]; /-> ⊢ (if lof a * lof a + lof a ≤ a then 0 else 3) = if 0 ≤ ↑a - ↑(lof a * lof a) - ↑(lof a) then 0 else 3 -/ exact if_congr (by omega) rfl rfl
lemma lfc_z {m j i} (h : j < i) : lfc m j i = 0 := by rw [lfc]; /-> ⊢ (if j < i then 0 else if j = 0 then ∏ k ∈ range m, (2 * ↑k + 1) else ((if i = 0 then 0 else (2 * ↑j + 2 * ↑m - 1) * lfc m (j - 1) (i - 1)) - if j = 1 then 0 else (↑j + 2 * ↑m - 1) * lfc m (j - 2) i) / ↑j) = 0 -/ simp [h]
lemma lf_eq (m j : ℕ) (z : ℝ) : legendreFactor m z 1 j = ∑ i ∈ range (j + 1), lfc m j i * z ^ i := by
  induction j using Nat.twoStepInduction with
  --> ⊢ legendreFactor m z 1 0 = ∑ i ∈ range (0 + 1), lfc m 0 i * z ^ i
  | zero => simp [legendreFactor, lfc]
  --> ⊢ legendreFactor m z 1 1 = ∑ i ∈ range (1 + 1), lfc m 1 i * z ^ i
  | one => simp [legendreFactor, lfc, sum_range_succ]; /-> ⊢ (2 * ↑m + 1) * z * ∏ i ∈ range m, (2 * ↑i + 1) = ((2 + 2 * ↑m - 1) * ∏ k ∈ range m, (2 * ↑k + 1)) * z -/ ring
  | more j a b =>
    --> a : legendreFactor m z 1 j = ∑ i ∈ range (j + 1), lfc m j i * z ^ i
    --> b : legendreFactor m z 1 (j + 1) = ∑ i ∈ range (j + 1 + 1), lfc m (j + 1) i * z ^ i
    --> ⊢ legendreFactor m z 1 (j + 2) = ∑ i ∈ range (j + 2 + 1), lfc m (j + 2) i * z ^ i
    rw [← sumz (m := j + 3) (by omega) fun i _ h => by rw [lfc_z h]; simp] at a
    --> a : legendreFactor m z 1 j = ∑ i ∈ range (j + 3), lfc m j i * z ^ i
    rw [legendreFactor, a, b, eq_comm, sumc (g := fun i => ((2 * j + 2 * m + 3) * z * (if i = 0 then 0 else lfc m (j + 1) (i - 1) * z ^ (i - 1)) - (j + 2 * m + 1) * 1 * (lfc m j i * z ^ i)) / (j + 2))]
    --> ⊢ ∑ i ∈ range (j + 2 + 1), (((2 * ↑j + 2 * ↑m + 3) * z * if i = 0 then 0 else lfc m (j + 1) (i - 1) * z ^ (i - 1)) - (↑j + 2 * ↑m + 1) * 1 * (lfc m j i * z ^ i)) / (↑j + 2) = ((2 * ↑j + 2 * ↑m + 3) * z * ∑ i ∈ range (j + 1 + 1), lfc m (j + 1) i * z ^ i - (↑j + 2 * ↑m + 1) * 1 * ∑ i ∈ range (j + 3), lfc m j i * z ^ i) / (↑j + 2)
    · rw [← sum_div, sum_sub_distrib, ← mul_sum, ← mul_sum, sum_range_succ' _ (j + 2)]; /-> ⊢ ((2 * ↑j + 2 * ↑m + 3) * z * ((∑ k ∈ range (j + 2), if k + 1 = 0 then 0 else lfc m (j + 1) (k + 1 - 1) * z ^ (k + 1 - 1)) + if 0 = 0 then 0 else lfc m (j + 1) (0 - 1) * z ^ (0 - 1)) - (↑j + 2 * ↑m + 1) * 1 * ∑ i ∈ range (j + 2 + 1), lfc m j i * z ^ i) / (↑j + 2) = … -/ simp
    --> ⊢ ∀ i < j + 2 + 1, lfc m (j + 2) i * z ^ i = (((2 * ↑j + 2 * ↑m + 3) * z * if i = 0 then 0 else lfc m (j + 1) (i - 1) * z ^ (i - 1)) - (↑j + 2 * ↑m + 1) * 1 * (lfc m j i * z ^ i)) / (↑j + 2)
    · intro i hi; rw [lfc, if_neg (by omega)]; /-> i : ℕ;  hi : i < j + 2 + 1  ⊢ (if j + 2 = 0 then ∏ k ∈ range m, (2 * ↑k + 1) else ((if i = 0 then 0 else (2 * ↑(j + 2) + 2 * ↑m - 1) * lfc m (j + 2 - 1) (i - 1)) - if j + 2 = 1 then 0 else (↑(j + 2) + 2 * ↑m - 1) * lfc m (j + 2 - 2) i) / ↑(j + 2)) * z ^ i = … -/ cases i <;> simp <;> ring
def Th (a : ℕ) (z : ℝ) := ∑ i ∈ range (lof a + 1 - mab a), lfc (mab a) (lof a - mab a) i * z ^ i
lemma Y_un (a) {ω : Space} (h : ‖ω‖ = 1) : Y a ω = yscale a * (Th a (ω 2) * Harmonic.planar (Harmonic.phase (mof a)) (mab a) ω) := by
  rw [Y, Harmonic.solid_eq]; simp only [Harmonic.raw, h, one_pow, lf_eq, mab_eq, Th, Nat.sub_add_comm (mab_le a)]
  --> ⊢ Harmonic.scale (lof a) (mof a) * ((∑ i ∈ range (lof a - mab a + 1), lfc (mab a) (lof a - mab a) i * ω.ofLp 2 ^ i) * …) = yscale a * ((∑ x ∈ range (lof a - mab a + 1), lfc (mab a) (lof a - mab a) x * ω.ofLp 2 ^ x) * Harmonic.planar (Harmonic.phase (mof a)) (mab a) ω)
  congr 1; /-> ⊢ Harmonic.scale (lof a) (mof a) = yscale a -/ simp [Harmonic.scale, yscale, ← mab_eq]
lemma c4 (n : ℕ) : cos (n * (π / 2)) = cos4 0 0 n ∧ (Complex.I ^ n).re = cos4 0 0 n := by
  have : cos (n * (π / 2)) = (Complex.I ^ n).re := by
    rw [← Complex.exp_ofReal_mul_I_re]; push_cast; rw [mul_assoc, Complex.exp_nat_mul]; /-> ⊢ (Complex.exp (↑π / 2 * Complex.I) ^ n).re = (Complex.I ^ n).re -/ simp
  rw [this, and_self, Complex.I_pow_eq_pow_mod, cos4]
  --> ⊢ (Complex.I ^ (n % 4)).re = if 0 = 0 then if n % 4 = 0 then 1 else if n % 4 = 2 then -1 else 0 else 0
  have := Nat.mod_lt n (by norm_num : 0 < 4)
  --> this : n % 4 < 4
  interval_cases n % 4 <;> simp [pow_succ]
lemma yval_eq (a) {ω : Space} (h : ‖ω‖ = 1) : Y a ω = yval a (ω 0) (ω 1) (ω 2) := by
  rw [Y_un a h, yval]; congr 2
  --> ⊢ Harmonic.planar (Harmonic.phase (mof a)) (mab a) ω = ∑ k ∈ range (mab a + 1), cos4 0 0 (pha a + k) * (ω.ofLp 1 ^ k * ω.ofLp 0 ^ (mab a - k) * ↑((mab a).choose k))
  have : Harmonic.phase (mof a) = Complex.I ^ pha a := by rw [pha_eq, Harmonic.phase]; /-> ⊢ (if 0 ≤ mof a then 1 else -Complex.I) = Complex.I ^ if 0 ≤ mof a then 0 else 3 -/ split_ifs <;> simp [pow_succ]
  rw [Harmonic.planar, add_comm, add_pow, mul_sum, Complex.re_sum, this]; sc
  --> x✝ : x✝¹ ∈ range (mab a + 1)
  --> ⊢ (Complex.I ^ pha a * ((↑(ω.ofLp 1) * Complex.I) ^ x✝¹ * ↑(ω.ofLp 0) ^ (mab a - x✝¹) * ↑((mab a).choose x✝¹))).re = cos4 0 0 (pha a + x✝¹) * (ω.ofLp 1 ^ x✝¹ * ω.ofLp 0 ^ (mab a - x✝¹) * ↑((mab a).choose x✝¹))
  rw [← (c4 _).2, ← Complex.re_mul_ofReal]; congr 1; push_cast; /-> ⊢ Complex.I ^ pha a * … = Complex.I ^ (pha a + x✝¹) * (↑(ω.ofLp 1) ^ x✝¹ * ↑(ω.ofLp 0) ^ (mab a - x✝¹) * ↑((mab a).choose x✝¹)) -/ ring
lemma smom_eq (p k : ℕ) (h : k + 2 * p < 160) : smom p k = ∫ θ in 0..π, sin θ ^ (2 * p + 1) * cos θ ^ k := by
  induction p generalizing k with
  --> h : k + 2 * 0 < 160  ⊢ smom 0 k = ∫ (θ : ℝ) in 0..π, sin θ ^ (2 * 0 + 1) * cos θ ^ k
  | zero => rw [smom, if_neg (by omega), integral_sin_pow_odd_mul_cos_pow]; /-> ⊢ (if 0 = 0 then (1 - (-1) ^ (k + 1)) / (↑k + 1) else smom (0 - 1) k - smom (0 - 1) (k + 2)) = ∫ (u : ℝ) in cos π..cos 0, u ^ k * (1 - u ^ 2) ^ 0 -/ simp
  | succ p ih =>
    --> ih : ∀ (k : ℕ), k + 2 * p < 160 → smom p k = ∫ (θ : ℝ) in 0..π, sin θ ^ (2 * p + 1) * cos θ ^ k
    --> h : k + 2 * (p + 1) < 160
    --> ⊢ smom (p + 1) k = ∫ (θ : ℝ) in 0..π, sin θ ^ (2 * (p + 1) + 1) * cos θ ^ k
    rw [smom, if_neg (by omega), if_neg (by omega), Nat.add_sub_cancel, ih _ (by omega), ih _ (by omega), ← II_sub (by fun_prop) (by fun_prop)]
    --> ⊢ ∫ (x : ℝ) in 0..π, sin x ^ (2 * p + 1) * cos x ^ k - sin x ^ (2 * p + 1) * cos x ^ (k + 2) = …
    exact II_eq _ fun x => by linear_combination -(sin x ^ (2 * p + 1) * cos x ^ k) * sin_sq_add_cos_sq x
lemma cos4_eq (m k p q : ℕ) : ∫ φ in -π..π, cos ((m * φ + p * (π / 2)) - (k * φ + q * (π / 2))) = 2 * π * cos4 m k (p + 3 * q) := by
  rw [II_eq (fun φ => cos ((m - k : ℤ) * φ + (p + 3 * q : ℕ) * (π / 2))) fun x => by rw [← cos_add_nat_mul_two_pi _ q]; congr 1; push_cast; /-> x : ℝ  ⊢ ↑m * x + ↑p * (π / 2) - (↑k * x + ↑q * (π / 2)) + ↑q * (2 * π) = (↑m - ↑k) * x + (↑p + 3 * ↑q) * (π / 2) -/ ring]
  --> ⊢ ∫ (x : ℝ) in -π..π, cos (↑(↑m - ↑k) * x + ↑(p + 3 * q) * (π / 2)) = 2 * π * cos4 m k (p + 3 * q)
  by_cases h : m = k
  --> h : m = k
  · simp only [h, sub_self, Int.cast_zero, zero_mul, zero_add, (c4 _).1, intervalIntegral.integral_const, cos4, if_true, smul_eq_mul]; /-> ⊢ ((π - -π) * if (p + 3 * q) % 4 = 0 then 1 else if (p + 3 * q) % 4 = 2 then -1 else 0) = 2 * π * if (p + 3 * q) % 4 = 0 then 1 else if (p + 3 * q) % 4 = 2 then -1 else 0 -/ ring
  --> h : ¬m = k
  · have : (m - k : ℤ) ≠ 0 := by omega
    generalize (m - k : ℤ) = j at *
    --> j : ℤ;  this : j ≠ 0
    --> ⊢ ∫ (x : ℝ) in -π..π, cos (↑j * x + ↑(p + 3 * q) * (π / 2)) = 2 * π * cos4 m k (p + 3 * q)
    simp [intervalIntegral.integral_comp_mul_add cos (Int.cast_ne_zero.2 this), sin_add, cos4, h]
def tg (a : ℕ) (φ : ℝ) := mab a * φ + pha a * (π / 2)
lemma trig_eq (a φ) : Harmonic.trig (mof a) φ = cos (tg a φ) := by
  rw [Harmonic.trig, tg, pha_eq, ← mab_eq, Nat.cast_natAbs]; split_ifs with h
  --> h : 0 ≤ mof a  ⊢ cos (↑(mof a) * φ + 0) = cos (↑|mof a| * φ + ↑0 * (π / 2))
  · simp [abs_of_nonneg h]
  --> h : ¬0 ≤ mof a  ⊢ cos (↑(mof a) * φ + π / 2) = cos (↑|mof a| * φ + ↑3 * (π / 2))
  · rw [abs_of_neg (not_le.1 h), ← cos_two_pi_sub]; congr 1; push_cast; /-> ⊢ 2 * π - (↑(mof a) * φ + π / 2) = -↑(mof a) * φ + 3 * (π / 2) -/ ring
lemma phi3_eq (a b c) : ∫ φ in -π..π, cos (tg a φ) * cos (tg b φ) * cos (tg c φ) = phi3 a b c := by
  have e (a b c) : ∫ φ in -π..π, cos (tg a φ + tg b φ - tg c φ) = 2 * π * cos4 (mab a + mab b) (mab c) (pha a + pha b + 3 * pha c) := by
    rw [← cos4_eq]; /-> ⊢ … = ∫ (φ : ℝ) in -π..π, cos (↑(mab a + mab b) * φ + ↑(pha a + pha b) * (π / 2) - (↑(mab c) * φ + ↑(pha c) * (π / 2))) -/ exact II_eq _ fun x => by unfold tg; congr 1; push_cast; /-> x : ℝ  ⊢ ↑(mab a) * x + ↑(pha a) * (π / 2) + (↑(mab b) * x + ↑(pha b) * (π / 2)) - (↑(mab c) * x + ↑(pha c) * (π / 2)) = (↑(mab a) + ↑(mab b)) * x + (↑(pha a) + ↑(pha b)) * (π / 2) - (↑(mab c) * x + ↑(pha c) * (π / 2)) -/ ring
  have e2 : ∫ φ in -π..π, cos (tg a φ + tg b φ + tg c φ) = _ := (II_eq _ fun x => by unfold tg; congr 1; push_cast; ring).trans (cos4_eq (mab a + mab b + mab c) 0 (pha a + pha b + pha c) 0)
  --> e2 : ∫ (φ : ℝ) in -π..π, cos (tg a φ + tg b φ + tg c φ) = 2 * π * cos4 (mab a + mab b + mab c) 0 (pha a + pha b + pha c + 3 * 0)
  have ct (a) : Continuous (tg a) := by unfold tg; /-> ⊢ Continuous fun φ => ↑(mab a) * φ + ↑(pha a) * (π / 2) -/ fun_prop
  rw [II_eq (fun φ => (cos (tg a φ + tg b φ + tg c φ) + cos (tg a φ + tg b φ - tg c φ) + cos (tg a φ + tg c φ - tg b φ) + cos (tg b φ + tg c φ - tg a φ)) / 4) fun x => by simp only [cos_add, cos_sub, sin_add]; /-> x : ℝ  ⊢ (long) -/ ring]
  --> ⊢ ∫ (x : ℝ) in -π..π, (cos (tg a x + tg b x + tg c x) + cos (tg a x + tg b x - tg c x) + cos (tg a x + tg c x - tg b x) + cos (tg b x + tg c x - tg a x)) / 4 = phi3 a b c
  ii; simp only [e, e2, phi3]; push_cast; simp only [add_zero]; ring
lemma Gn_eq {a b c} (ha : lof a < 20) (hb : lof b < 20) (hc : lof c < 39) : Gn a b c = gaunt a b c := by
  have e (a θ φ) : Y a (direction θ φ) = yscale a * (Th a (cos θ) * (sin θ ^ mab a * cos (tg a φ))) := by
    rw [Y_un _ (Sphere.norm_direction _ _), ← mab_eq, Harmonic.planar_direction, trig_eq]; /-> ⊢ yscale a * (Th a ((direction θ φ).ofLp 2) * (sin θ ^ (mof a).natAbs * cos (tg a φ))) = yscale a * (Th a (cos θ) * (sin θ ^ (mof a).natAbs * cos (tg a φ))) -/ rfl
  have : Gn a b c = phi3 a b c * (∫ θ in 0..π, Th a (cos θ) * (Th b (cos θ) * (Th c (cos θ) * sin θ ^ (mab a + mab b + mab c + 1)))) * yscale a * yscale b * yscale c := by
    rw [Gn, SI, integral_solidAngle (by fun_prop), ← II_mul, ← phi3_eq]
    --> ⊢ ∫ (θ : ℝ) in 0..π, ∫ (φ : ℝ) in -π..π, sin θ * (Y c (direction θ φ) * (Y a (direction θ φ) * Y b (direction θ φ))) = (∫ (x : ℝ) in 0..π, (∫ (φ : ℝ) in -π..π, cos (tg a φ) * cos (tg b φ) * cos (tg c φ)) * (Th a (cos x) * (Th b (cos x) * (Th c (cos x) * sin x ^ (mab a + mab b + mab c + 1))))) * yscale a * yscale b * yscale c
    simp only [← intervalIntegral.integral_mul_const, e]
    --> ⊢ ∫ (θ : ℝ) in 0..π, ∫ (φ : ℝ) in -π..π, sin θ * (yscale c * (Th c (cos θ) * (sin θ ^ mab c * cos (tg c φ))) * (yscale a * (Th a (cos θ) * (sin θ ^ mab a * cos (tg a φ))) * (yscale b * (Th b (cos θ) * (sin θ ^ mab b * cos (tg b φ)))))) = ∫ (x : ℝ) in 0..π, ∫ (x_1 : ℝ) in -π..π, cos (tg a x_1) * cos (tg b x_1) * cos (tg c x_1) * … * yscale a * yscale b * yscale c
    exact II_eq _ fun _ => II_eq _ fun _ => by ring
  rw [this, gaunt]
  --> ⊢ (phi3 a b c * ∫ (θ : ℝ) in 0..π, Th a (cos θ) * (Th b (cos θ) * (Th c (cos θ) * sin θ ^ (mab a + mab b + mab c + 1)))) * yscale a * yscale b * yscale c = if mab c = mab a + mab b ∨ mab c = mab a - mab b + (mab b - mab a) then phi3 a b c * theta (lof a) (mab a) (lof b) (mab b) (lof c) (if mab c = mab a + mab b then 0 else 1) * yscale a * yscale b * yscale c else 0
  have := mab_le a; have := mab_le b; have := mab_le c
  --> this✝¹ : mab a ≤ lof a;  this✝ : mab b ≤ lof b;  this : mab c ≤ lof c
  have T (e p) (h : mab a + mab b + mab c = 2 * p) (h1 : (if e = 0 then mab a + mab b else max (mab a) (mab b)) = p) (h2 : (if e = 0 then mab a + mab b else mab a - mab b + (mab b - mab a)) = mab c) : (∫ θ in 0..π, Th a (cos θ) * (Th b (cos θ) * (Th c (cos θ) * sin θ ^ (mab a + mab b + mab c + 1)))) = theta (lof a) (mab a) (lof b) (mab b) (lof c) e := by
    simp only [theta, h1, h2, lmom, h, Th, sum_mul]; simp only [mul_sum]; ii
    refine sumc fun i _ => sumc fun j _ => sumc fun k _ => ?_
    --> i : ℕ;  x✝² : i < lof a + 1 - mab a;  j : ℕ;  x✝¹ : j < lof b + 1 - mab b;  k : ℕ
    --> x✝ : k < lof c + 1 - mab c
    --> ⊢ ∫ (x : ℝ) in 0..π, lfc (mab a) (lof a - mab a) i * cos x ^ i * (lfc (mab b) (lof b - mab b) j * cos x ^ j * (lfc (mab c) (lof c - mab c) k * cos x ^ k * sin x ^ (2 * p + 1))) = lfc (mab a) (lof a - mab a) i * (lfc (mab b) (lof b - mab b) j * (lfc (mab c) (lof c - mab c) k * smom p (i + j + k)))
    rw [smom_eq _ _ (by omega)]; simp only [← II_mul]; /-> ⊢ … = ∫ (x : ℝ) in 0..π, lfc (mab a) (lof a - mab a) i * (lfc (mab b) (lof b - mab b) j * (lfc (mab c) (lof c - mab c) k * (sin x ^ (2 * p + 1) * cos x ^ (i + j + k)))) -/ exact II_eq _ fun _ => by ring
  split_ifs with h k
  --> h : mab c = mab a + mab b ∨ mab c = mab a - mab b + (mab b - mab a);  k : mab c = mab a + mab b
  --> ⊢ … = phi3 a b c * theta (lof a) (mab a) (lof b) (mab b) (lof c) 0 * yscale a * yscale b * yscale c
  · rw [T 0 (mab a + mab b) (by omega) (by simp) (by simp [k])]
  --> h : mab c = mab a + mab b ∨ mab c = mab a - mab b + (mab b - mab a);  k : ¬mab c = mab a + mab b
  --> ⊢ … = phi3 a b c * theta (lof a) (mab a) (lof b) (mab b) (lof c) 1 * yscale a * yscale b * yscale c
  · rw [T 1 (max (mab a) (mab b)) (by omega) (by simp) (by simp; /-> ⊢ mab a - mab b + (mab b - mab a) = mab c -/ omega)]
  --> h : ¬(mab c = mab a + mab b ∨ mab c = mab a - mab b + (mab b - mab a))
  --> ⊢ (phi3 a b c * ∫ (θ : ℝ) in 0..π, Th a (cos θ) * (Th b (cos θ) * (Th c (cos θ) * sin θ ^ (mab a + mab b + mab c + 1)))) * yscale a * yscale b * yscale c = 0
  · have z (m k n) (h : m ≠ k) : cos4 m k n = 0 := by simp [cos4, h]
    rw [phi3, z, z, z, z]; simp; /-> ⊢ mab b + mab c ≠ mab a -/ all_goals omega
end CH
end
end

-- Module Ball
section
noncomputable section
namespace CH
open QM Finset Numerics Real
def χ (x : Space) : ℝ := if ‖x‖ ≤ 1 then 1 else 0
lemma χ0 (x) : 0 ≤ χ x := by unfold χ; /-> ⊢ 0 ≤ if ‖x‖ ≤ 1 then 1 else 0 -/ positivity
lemma χχ (x) : χ x * χ x = χ x := by unfold χ; /-> ⊢ ((if ‖x‖ ≤ 1 then 1 else 0) * if ‖x‖ ≤ 1 then 1 else 0) = if ‖x‖ ≤ 1 then 1 else 0 -/ split_ifs <;> simp
@[fun_prop] lemma χ_r : Rapid χ := ⟨Measurable.ite (measurableSet_le (by fun_prop) (by fun_prop)) (by fun_prop) (by fun_prop), fun n => ⟨(1 + 1) ^ n, fun x => by
  --> ⊢ (1 + ‖x‖) ^ n * |χ x| ≤ (1 + 1) ^ n
  unfold χ; split_ifs; simp only [abs_one, mul_one]; gcongr; /-> h✝ : ¬‖x‖ ≤ 1  ⊢ (1 + ‖x‖) ^ n * |0| ≤ (1 + 1) ^ n -/ simp⟩⟩
@[fun_prop] lemma χ_s : Slow χ := χ_r.slow
def dir (x : Space) : Space := ‖x‖⁻¹ • x
lemma dir_n {x : Space} (h : x ≠ 0) : ‖dir x‖ = 1 := by simp [dir, norm_smul, h]
lemma dir_s (x : Space) : ‖x‖ • dir x = x := by by_cases h : x = 0 <;> simp [dir, h]
lemma dir_le (x) : ‖dir x‖ ≤ 1 := by by_cases h : x = 0; simp [h, dir]; exact (dir_n h).le
lemma nsm {r : ℝ} {ω : Space} (h : 0 < r) (w : ‖ω‖ = 1) : ‖r • ω‖ = r := by simp [norm_smul, w, h.le]
lemma dsm {r : ℝ} {ω : Space} (h : 0 < r) (w : ‖ω‖ = 1) : dir (r • ω) = ω := by rw [dir, nsm h w]; simp [h.ne']
lemma slow_dir {f : Space → ℝ} (h : Continuous f) : Slow fun x => f (dir x) := by
  obtain ⟨C, c⟩ := (isCompact_closedBall 0 1).exists_bound_of_continuousOn h.continuousOn
  exact .of_bounded (by unfold dir; fun_prop) C fun x => c _ (by simpa using dir_le x)
def Yh (a : ℕ) (x : Space) := Y a (dir x)
@[fun_prop] lemma Yh_s (a) : Slow (Yh a) := slow_dir (Y_c a)
def BI (f : Space → ℝ) := ∫ x, χ x * f x
section
variable {f g : Space → ℝ}
lemma BI_i (h : Weight f) : Integrable fun x => χ x * f x := by fun_prop
lemma BI_add (hf : Weight f) (hg : Weight g) : BI (fun x => f x + g x) = BI f + BI g := by
  simp only [BI, mul_add]; /-> ⊢ ∫ (x : Space), χ x * f x + χ x * g x = (∫ (x : Space), χ x * f x) + ∫ (x : Space), χ x * g x -/ exact integral_add (BI_i hf) (BI_i hg)
lemma BI_sub (hf : Weight f) (hg : Weight g) : BI (fun x => f x - g x) = BI f - BI g := by
  simp only [BI, mul_sub]; /-> ⊢ ∫ (x : Space), χ x * f x - χ x * g x = (∫ (x : Space), χ x * f x) - ∫ (x : Space), χ x * g x -/ exact integral_sub (BI_i hf) (BI_i hg)
lemma BI_mul (c : ℝ) : BI (fun x => c * f x) = c * BI f := by simp only [BI, mul_left_comm _ c, integral_const_mul]
lemma BI_sum {ι} (s : Finset ι) {f : ι → Space → ℝ} (hf : ∀ i, Weight (f i)) : BI (fun x => ∑ i ∈ s, f i x) = ∑ i ∈ s, BI (f i) := by
  simp only [BI, mul_sum]; /-> ⊢ ∫ (x : Space), ∑ i ∈ s, χ x * f i x = ∑ i ∈ s, ∫ (x : Space), χ x * f i x -/ exact integral_finsetSum _ fun i _ => BI_i (hf i)
lemma BI_ae (h : ∀ᵐ x, ‖x‖ ≤ 1 → f x = g x) : BI f = BI g :=
  integral_congr_ae (h.mono fun x h => by by_cases c : ‖x‖ ≤ 1 <;> simp [χ, c, h])
lemma BI_le (hf : Weight f) (hg : Weight g) (h : ∀ᵐ x, ‖x‖ ≤ 1 → f x ≤ g x) : BI f ≤ BI g :=
  integral_mono_ae (BI_i hf) (BI_i hg) (h.mono fun x h => by by_cases c : ‖x‖ ≤ 1 <;> simp [χ, c, h])
lemma BI_eq (g : Space → ℝ) (h : ∀ x, f x = g x) : BI f = BI g := by rw [funext h]
lemma Ioi_cut (f : ℝ → ℝ) : ∫ r in Set.Ioi 0, (if r ≤ 1 then f r else 0) = ∫ r in 0..1, f r := by
  rw [intervalIntegral.integral_of_le zero_le_one, ← Set.Ioi_inter_Iic, ← setIntegral_indicator measurableSet_Iic]; /-> ⊢ (∫ (r : ℝ) in Set.Ioi 0, if r ≤ 1 then f r else 0) = ∫ (x : ℝ) in Set.Ioi 0, (Set.Iic 1).indicator f x ∂volume -/ rfl
lemma polar (h : Weight f) (d : ℝ) (G : ℝ → ℝ) (e : ∀ r, 0 < r → r ≤ 1 → r ≠ d → r ^ 2 * SI (fun ω => f (r • ω)) = G r) : BI f = ∫ r in 0..1, G r := by
  rw [BI, integral_radius_solidAngle (BI_i h), ← Ioi_cut]
  --> ⊢ ∫ (r : ℝ) in Set.Ioi 0, r ^ 2 * ∫ (ω : Space), χ (r • ω) * f (r • ω) ∂solidAngle = ∫ (r : ℝ) in Set.Ioi 0, if r ≤ 1 then G r else 0
  refine setIntegral_congr_ae measurableSet_Ioi ((volume.ae_ne d).mono fun r n r0 => ?_)
  --> r : ℝ;  n : r ≠ d;  r0 : r ∈ Set.Ioi 0
  --> ⊢ r ^ 2 * ∫ (ω : Space), χ (r • ω) * f (r • ω) ∂solidAngle = if r ≤ 1 then G r else 0
  rw [solidAngle_congr (g := fun ω => (if r ≤ 1 then 1 else 0) * f (r • ω)) fun ω w => by rw [χ, nsm r0 w]]
  --> ⊢ r ^ 2 * ∫ (ω : Space), (if r ≤ 1 then 1 else 0) * f (r • ω) ∂solidAngle = if r ≤ 1 then G r else 0
  split_ifs with c; simpa [SI] using e r r0 c n; /-> c : ¬r ≤ 1  ⊢ r ^ 2 * ∫ (ω : Space), 0 * f (r • ω) ∂solidAngle = 0 -/ simp
end
macro "bi" loc:(Lean.Parser.Tactic.location)? : tactic => `(tactic| simp (disch := fun_prop) only [BI_add, BI_sub, BI_mul, BI_sum] $[$loc]?)
lemma ae_dir {p : Space → Prop} (h : ∀ᵐ ω ∂solidAngle, p ω) (m : MeasurableSet {x | p x}) : ∀ᵐ x, p (dir x) := by
  rw [Sphere.volume_eq, ae_map_iff (p := fun x => p (dir x)) (by fun_prop) ((by unfold dir; fun_prop : Measurable dir) m)]
  --> ⊢ ∀ᵐ (x : ℝ × Space) ∂Sphere.polar.withDensity fun p => ENNReal.ofReal (p.1 ^ 2), p (dir (x.1 • x.2))
  refine (withDensity_absolutelyContinuous _ _).ae_le ?_
  --> ⊢ {x | (fun x => p (dir (x.1 • x.2))) x} ∈ ae Sphere.polar
  filter_upwards [Measure.quasiMeasurePreserving_snd.ae (h.and Sphere.ae_norm), Measure.quasiMeasurePreserving_fst.ae (ae_restrict_mem (μ := volume) (measurableSet_Ioi (a := (0:ℝ))))] with x a b
  --> x : ℝ × Space;  a : p x.2 ∧ ‖x.2‖ = 1;  b : x.1 ∈ Set.Ioi 0  ⊢ p (dir (x.1 • x.2))
  rw [dsm b a.2]; /-> ⊢ p x.2 -/ exact a.1
lemma YYh {a b L : ℕ} (h : lof a + lof b < L) : ∀ᵐ x, Yh a x * Yh b x = ∑ c ∈ range (L * L), Gn a b c * Yh c x :=
  ae_dir (YY_ae h) (measurableSet_eq_fun (by fun_prop) (by fun_prop))
def mono (n a : ℕ) (x : Space) := ‖x‖ ^ n * Yh a x
@[fun_prop] lemma mono_s (n a) : Slow (mono n a) := by unfold mono; /-> ⊢ Slow fun x => ‖x‖ ^ n * Yh a x -/ fun_prop
def pv (N : ℕ) (c : ℕ → ℝ) (r : ℝ) := ∑ n ∈ range N, c n * r ^ n
@[fun_prop] lemma pv_sm (N c) : ContDiff ℝ (⊤ : ℕ∞) (pv N c) := by unfold pv; fun_prop
@[fun_prop] lemma pv_c (N c) : Continuous (pv N c) := (pv_sm N c).continuous
lemma pv_mul (N M : ℕ) (c d : ℕ → ℝ) (r) : pv N c r * pv M d r = pv (N + M) (fun n => ∑ i ∈ range N, if i ≤ n ∧ n < i + M then c i * d (n - i) else 0) r := by
  simp only [pv, sum_mul]; rw [sum_comm]; refine sumc fun i hi => ?_
  --> i : ℕ;  hi : i < N
  --> ⊢ c i * r ^ i * ∑ n ∈ range M, d n * r ^ n = ∑ x ∈ range (N + M), (if i ≤ x ∧ x < i + M then c i * d (x - i) else 0) * r ^ x
  simp only [ite_mul, zero_mul, ← sum_filter]
  --> ⊢ c i * r ^ i * ∑ n ∈ range M, d n * r ^ n = ∑ a ∈ range (N + M) with i ≤ a ∧ a < i + M, c i * d (a - i) * r ^ a
  rw [show (range (N + M)).filter (fun n => i ≤ n ∧ n < i + M) = Ico i (i + M) by ext; simp; omega, sum_Ico_eq_sum_range, mul_sum]
  --> ⊢ ∑ i_1 ∈ range M, c i * r ^ i * (d i_1 * r ^ i_1) = ∑ k ∈ range (i + M - i), c i * d (i + k - i) * r ^ (i + k)
  simp only [Nat.add_sub_cancel_left]; sc; /-> x✝ : x✝¹ ∈ range M  ⊢ c i * r ^ i * (d x✝¹ * r ^ x✝¹) = c i * d x✝¹ * r ^ (i + x✝¹) -/ ring
def fn (a N : ℕ) (c : ℕ → ℝ) (x : Space) := pv N c ‖x‖ * Yh a x
lemma fn_eq (a N c x) : fn a N c x = ∑ n ∈ range N, c n * mono n a x := by simp only [fn, pv, sum_mul, mono, mul_assoc]
@[fun_prop] lemma fn_s (a N c) : Slow (fn a N c) := by rw [funext (fn_eq a N c)]; /-> ⊢ Slow fun x => ∑ n ∈ range N, c n * mono n a x -/ fun_prop
lemma Y0 {a} (h : lof a = 0) (x) : Y a x = Y a 0 := Hom.const (h ▸ Y_hom a) x
lemma lipY (a) : Tempered fun x => ‖x‖ * Yh a x := by
  obtain ⟨C, c⟩ := (isCompact_closedBall 0 1).exists_bound_of_continuousOn (Y_c a).continuousOn
  --> C : ℝ;  c : ∀ x ∈ Metric.closedBall 0 1, ‖Y a x‖ ≤ C
  obtain ⟨K, k⟩ := (Y_sm a).contDiffOn.exists_lipschitzOnWith (by simp) (convex_closedBall 0 1) (isCompact_closedBall 0 1)
  --> K : NNReal;  k : LipschitzOnWith K (Y a) (Metric.closedBall 0 1)
  have m (x) : dir x ∈ Metric.closedBall 0 1 := by simpa using dir_le x
  refine .of_lipschitz (LipschitzWith.of_dist_le' (K := C + 2 * K) fun x y => ?_)
  --> x y : Space  ⊢ dist (‖x‖ * Yh a x) (‖y‖ * Yh a y) ≤ (C + 2 * ↑K) * dist x y
  have h1 := k.norm_sub_le (m x) (m y)
  --> h1 : ‖Y a (dir x) - Y a (dir y)‖ ≤ ↑K * ‖dir x - dir y‖
  have h2 := abs_norm_sub_norm_le x y
  --> h2 : |‖x‖ - ‖y‖| ≤ ‖x - y‖
  have h3 : ‖y‖ * ‖dir x - dir y‖ ≤ 2 * ‖x - y‖ := by
    have : ‖y‖ • (dir x - dir y) = (x - y) - (‖x‖ - ‖y‖) • dir x := by simp [smul_sub, sub_smul, dir_s]
    have t := norm_sub_le (x - y) ((‖x‖ - ‖y‖) • dir x)
    --> t : ‖x - y - (‖x‖ - ‖y‖) • dir x‖ ≤ ‖x - y‖ + ‖(‖x‖ - ‖y‖) • dir x‖
    rw [← this] at t; simp only [norm_smul, Real.norm_eq_abs, abs_norm] at t
    --> t : ‖y‖ * ‖dir x - dir y‖ ≤ ‖x - y‖ + |‖x‖ - ‖y‖| * ‖dir x‖
    nlinarith [dir_le x, abs_nonneg (‖x‖ - ‖y‖)]
  rw [dist_eq_norm, dist_eq_norm, show ‖x‖ * Yh a x - ‖y‖ * Yh a y = (‖x‖ - ‖y‖) * Y a (dir x) + ‖y‖ * (Y a (dir x) - Y a (dir y)) by unfold Yh; /-> ⊢ ‖x‖ * Y a (dir x) - ‖y‖ * Y a (dir y) = (‖x‖ - ‖y‖) * Y a (dir x) + ‖y‖ * (Y a (dir x) - Y a (dir y)) -/ ring]
  --> ⊢ ‖(‖x‖ - ‖y‖) * Y a (dir x) + ‖y‖ * (Y a (dir x) - Y a (dir y))‖ ≤ (C + 2 * ↑K) * ‖x - y‖
  refine (norm_add_le _ _).trans ?_
  --> ⊢ ‖(‖x‖ - ‖y‖) * Y a (dir x)‖ + ‖‖y‖ * (Y a (dir x) - Y a (dir y))‖ ≤ (C + 2 * ↑K) * ‖x - y‖
  rw [norm_mul, norm_mul, norm_norm, Real.norm_eq_abs]
  --> ⊢ |‖x‖ - ‖y‖| * ‖Y a (dir x)‖ + ‖y‖ * ‖Y a (dir x) - Y a (dir y)‖ ≤ (C + 2 * ↑K) * ‖x - y‖
  linear_combination mul_le_mul h2 (c _ (m x)) (norm_nonneg _) (norm_nonneg _) + mul_le_mul_of_nonneg_left h1 (norm_nonneg y) + mul_le_mul_of_nonneg_left h3 K.coe_nonneg
lemma fn_t {a N} {c : ℕ → ℝ} (h : lof a = 0 ∨ c 0 = 0) : Tempered (fn a N c) := by
  have t (n) : Tempered fun x => c n * mono n a x := by
    rcases n with _ | n
    --> ⊢ Tempered fun x => c 0 * mono 0 a x
    · rcases h with h | h
      --> h : lof a = 0
      · simp only [mono, Yh, Y0 h (dir _)]; /-> ⊢ Tempered fun x => c 0 * (‖x‖ ^ 0 * Y a 0) -/ fun_prop
      --> h : c 0 = 0
      · simp only [h, zero_mul]; /-> ⊢ Tempered fun x => 0 -/ fun_prop
    --> ⊢ Tempered fun x => c (n + 1) * mono (n + 1) a x
    · simp only [mono, pow_succ, mul_assoc]; /-> ⊢ Tempered fun x => c (n + 1) * (‖x‖ ^ n * (‖x‖ * Yh a x)) -/ exact .mul (by fun_prop) (.mul (by fun_prop) (lipY a))
  rw [funext (fn_eq a N c)]; /-> ⊢ Tempered fun x => ∑ n ∈ range N, c n * mono n a x -/ exact Tempered.sum _ fun n _ => t n
open Harmonic in
lemma pd_fn (a N c k) {r : ℝ} {ω : Space} (h : 0 < r) (w : ‖ω‖ = 1) : pd (unit k) (fn a N c) (r • ω) = deriv (pv N c) r * Y a ω * ω k + pv N c r / r * tangent k (Y a) ω := by
  have n := nsm h w
  --> n : ‖r • ω‖ = r
  have x0 : r • ω ≠ 0 := by rw [← norm_pos_iff, n]; /-> ⊢ 0 < r -/ exact h
  have dn : DifferentiableAt ℝ (fun x : Space => ‖x‖) (r • ω) := differentiableAt_id.norm ℝ x0
  have pn : fderiv ℝ (fun x : Space => ‖x‖) (r • ω) (unit k) = ω k := by
    have := pd_norm k x0; simp only [sub_zero, n] at this; /-> this : pd (unit k) (fun y => ‖y‖) (r • ω) = ((r • ω).ofLp k - WithLp.ofLp 0 k) / r -/ simpa [pd, h.ne'] using this
  have d1 := ((pv_sm N c).differentiable (by simp) ‖r • ω‖).hasDerivAt.comp_hasFDerivAt _ dn.hasFDerivAt
  --> d1 : HasFDerivAt (pv N c ∘ Norm.norm) (deriv (pv N c) ‖r • ω‖ • fderiv ℝ (fun x => ‖x‖) (r • ω)) (r • ω)
  have d2 : HasFDerivAt dir _ (r • ω) := ((hasDerivAt_inv (norm_ne_zero_iff.2 x0)).comp_hasFDerivAt _ dn.hasFDerivAt).smul (hasFDerivAt_id _)
  --> d2 : HasFDerivAt dir (((fun y => y⁻¹) ∘ Norm.norm) (r • ω) • ContinuousLinearMap.id ℝ Space + (-(‖r • ω‖ ^ 2)⁻¹ • fderiv ℝ (fun x => ‖x‖) (r • ω)).smulRight (r • ω)) (r • ω)
  have d3 : HasFDerivAt (fn a N c) _ (r • ω) := d1.mul (((Y_sm a).differentiable (by simp) _).hasFDerivAt.comp _ d2)
  --> d3 : HasFDerivAt (fn a N c) ((pv N c ∘ Norm.norm) (r • ω) • fderiv ℝ (Y a) (dir (r • ω)) ∘SL (((fun y => y⁻¹) ∘ Norm.norm) (r • ω) • ContinuousLinearMap.id ℝ Space + (-(‖r • ω‖ ^ 2)⁻¹ • fderiv ℝ (fun x => ‖x‖) (r • ω)).smulRight (r • ω)) + Yh a (r • ω) • deriv (pv N c) ‖r • ω‖ • fderiv ℝ (fun x => ‖x‖) (r • ω)) (r • ω)
  rw [pd, d3.fderiv]; simp [Yh, pn, n, dsm h w, tangent, pd]; /-> ⊢ pv N c r * (r⁻¹ * (fderiv ℝ (Y a) ω) (unit k)) + -(pv N c r * ((r ^ 2)⁻¹ * ω.ofLp k * (r * (fderiv ℝ (Y a) ω) ω))) + Y a ω * (deriv (pv N c) r * ω.ofLp k) = deriv (pv N c) r * Y a ω * ω.ofLp k + pv N c r / r * ((fderiv ℝ (Y a) ω) (unit k) - ω.ofLp k * (fderiv ℝ (Y a) ω) ω) -/ field
def gd (f g : Space → ℝ) (x : Space) := ∑ k, pd (unit k) f x * pd (unit k) g x
def Tk (l : ℕ) (R S : ℝ → ℝ) := ∫ r in 0..1, (r ^ 2 * (deriv R r * deriv S r) + l * (l + 1) * (R r * S r)) / 2
def wv (u : Space → ℝ) (a : ℕ) (r : ℝ) := SI fun ω => Y a ω * u (r • ω)
lemma wv_eq (u a) : wv u a = partialWave 0 (lof a) (mof a) u := by ext r; /-> r : ℝ  ⊢ wv u a r = partialWave 0 (lof a) (mof a) u r -/ simp [wv, partialWave, SI, Y]
lemma wv_t {u} (h : Test u) (a) : Test (wv u a) := wv_eq u a ▸ test_partialWave h _ _ _
open Harmonic in
lemma tan0 (f) {ω : Space} (w : ‖ω‖ = 1) : ∑ k, ω k * tangent k f ω = 0 := by
  have := Sphere.norm_sq ω; rw [w] at this
  --> this : 1 ^ 2 = ω.ofLp 0 ^ 2 + ω.ofLp 1 ^ 2 + ω.ofLp 2 ^ 2
  have e := Sphere.pd_eq_sum ω f ω
  --> e : pd ω f ω = ∑ k, ω.ofLp k * pd (unit k) f ω
  simp only [tangent, Fin.sum_univ_three] at *; /-> e : pd ω f ω = ω.ofLp 0 * pd (unit 0) f ω + ω.ofLp 1 * pd (unit 1) f ω + ω.ofLp 2 * pd (unit 2) f ω  ⊢ ω.ofLp 0 * (pd (unit 0) f ω - ω.ofLp 0 * pd ω f ω) + ω.ofLp 1 * (pd (unit 1) f ω - ω.ofLp 1 * pd ω f ω) + ω.ofLp 2 * (pd (unit 2) f ω - ω.ofLp 2 * pd ω f ω) = 0 -/ linear_combination pd ω f ω * this - e
open Harmonic in
lemma gd_sph (a N c) {r t : ℝ} (h : 0 < r) {u f g : Space → ℝ} (hf : Sm f) (hg : Continuous g) (e : ∀ k ω, ‖ω‖ = 1 → pd (unit k) u (r • ω) = g ω * ω k + t / r * tangent k f ω) :
    r ^ 2 * SI (fun ω => gd (fn a N c) u (r • ω)) = r ^ 2 * (deriv (pv N c) r * SI fun ω => Y a ω * g ω) + lof a * (lof a + 1) * (pv N c r * (t * SI fun ω => Y a ω * f ω)) := by
  have := continuous_tangent hf; have := continuous_tangent (Y_sm a)
  --> this✝ : ∀ (k : Fin 3), Continuous (tangent k f);  this : ∀ (k : Fin 3), Continuous (tangent k (Y a))
  rw [SI_congr (g := fun ω => deriv (pv N c) r * (Y a ω * g ω) + pv N c r * t / r ^ 2 * ∑ k, tangent k (Y a) ω * tangent k f ω)]
  --> ⊢ (r ^ 2 * SI fun ω => deriv (pv N c) r * (Y a ω * g ω) + pv N c r * t / r ^ 2 * ∑ k, tangent k (Y a) ω * tangent k f ω) = …
  · si; simp only [SI]; rw [eigen (Y_sm a) (Y_hom a).2 (Y_lap a) hf]; /-> ⊢ r ^ 2 * (deriv (pv N c) r * ∫ (ω : Space), Y a ω * g ω ∂solidAngle + pv N c r * t / r ^ 2 * (↑(lof a) * (↑(lof a) + 1) * ∫ (ω : Space), Y a ω * f ω ∂solidAngle)) = r ^ 2 * (deriv (pv N c) r * ∫ (ω : Space), Y a ω * g ω ∂solidAngle) + ↑(lof a) * (↑(lof a) + 1) * (pv N c r * (t * ∫ (ω : Space), Y a ω * f ω ∂solidAngle)) -/ field
  --> ⊢ ∀ (ω : Space), ‖ω‖ = 1 → gd (fn a N c) u (r • ω) = deriv (pv N c) r * (Y a ω * g ω) + pv N c r * t / r ^ 2 * ∑ k, tangent k (Y a) ω * tangent k f ω
  intro ω w
  --> ω : Space;  w : ‖ω‖ = 1
  have h1 := Sphere.norm_sq ω; have h2 := tan0 f w; have h3 := tan0 (Y a) w
  --> h1 : ‖ω‖ ^ 2 = ω.ofLp 0 ^ 2 + ω.ofLp 1 ^ 2 + ω.ofLp 2 ^ 2;  h2 : ∑ k, ω.ofLp k * tangent k f ω = 0
  --> h3 : ∑ k, ω.ofLp k * tangent k (Y a) ω = 0
  simp only [gd, pd_fn _ _ _ _ h w, e _ _ w, Fin.sum_univ_three, w] at h1 h2 h3 ⊢
  --> h1 : 1 ^ 2 = ω.ofLp 0 ^ 2 + ω.ofLp 1 ^ 2 + ω.ofLp 2 ^ 2
  --> h2 : ω.ofLp 0 * tangent 0 f ω + ω.ofLp 1 * tangent 1 f ω + ω.ofLp 2 * tangent 2 f ω = 0
  --> h3 : ω.ofLp 0 * tangent 0 (Y a) ω + ω.ofLp 1 * tangent 1 (Y a) ω + ω.ofLp 2 * tangent 2 (Y a) ω = 0
  --> ⊢ (long)
  linear_combination -(deriv (pv N c) r * Y a ω * g ω) * h1 + deriv (pv N c) r * Y a ω * t / r * h2 + pv N c r / r * g ω * h3
@[fun_prop] lemma gd_s {f g} (h : Tempered f) (k : Tempered g) : Slow (gd f g) := by unfold gd; /-> ⊢ Slow fun x => ∑ k, pd (unit k) f x * pd (unit k) g x -/ fun_prop
lemma kin_u {a N c u} (t : Tempered (fn a N c)) (h : Test u) : BI (gd (fn a N c) u) = 2 * Tk (lof a) (pv N c) (wv u a) := by
  rw [Tk, ← II_mul]; refine polar (gd_s t h.tempered).weight 0 _ fun r r0 _ _ => ?_
  --> r : ℝ;  r0 : 0 < r;  x✝¹ : r ≤ 1;  x✝ : r ≠ 0
  --> ⊢ (r ^ 2 * SI fun ω => gd (fn a N c) u (r • ω)) = 2 * ((r ^ 2 * (deriv (pv N c) r * deriv (wv u a) r) + ↑(lof a) * (↑(lof a) + 1) * (pv N c r * wv u a r)) / 2)
  have := Sphere.continuous_pd h.1
  --> this : Continuous fun p => pd p.1 u p.2
  have d : deriv (wv u a) r = SI fun ω => Y a ω * pd ω u (r • ω) := by
    have := (PartialWave.hasDerivAt_mean (Y_c a) h.1 0 r).deriv; simp only [zero_add] at this; /-> this : deriv (fun r => ∫ (ω : Space), Y a ω * u (r • ω) ∂solidAngle) r = ∫ (ω : Space), Y a ω * pd ω u (r • ω) ∂solidAngle -/ exact this
  rw [gd_sph a N c r0 (t := 1) (f := fun y => u (r • y)) (g := fun ω => pd ω u (r • ω)) (h.1.comp (by fun_prop)) (by fun_prop) fun k ω _ => by simp only [Harmonic.tangent, pd_scale]; field, d, wv]; /-> ⊢ r ^ 2 * (deriv (pv N c) r * SI fun ω => Y a ω * pd ω u (r • ω)) + ↑(lof a) * (↑(lof a) + 1) * (pv N c r * (1 * SI fun ω => Y a ω * u (r • ω))) = 2 * ((r ^ 2 * (deriv (pv N c) r * SI fun ω => Y a ω * pd ω u (r • ω)) + ↑(lof a) * (↑(lof a) + 1) * (pv N c r * SI fun ω => Y a ω * u (r • ω))) / 2) -/ ring
lemma kin_f {a N c b M d} (t : Tempered (fn a N c)) (h : Tempered (fn b M d)) : BI (gd (fn a N c) (fn b M d)) = (if a = b then 2 else 0) * Tk (lof a) (pv N c) (pv M d) := by
  rw [Tk, ← II_mul]; refine polar (gd_s t h).weight 0 _ fun r r0 _ _ => ?_
  --> r : ℝ;  r0 : 0 < r;  x✝¹ : r ≤ 1;  x✝ : r ≠ 0
  --> ⊢ (r ^ 2 * SI fun ω => gd (fn a N c) (fn b M d) (r • ω)) = (if a = b then 2 else 0) * ((r ^ 2 * (deriv (pv N c) r * deriv (pv M d) r) + ↑(lof a) * (↑(lof a) + 1) * (pv N c r * pv M d r)) / 2)
  rw [gd_sph a N c r0 (Y_sm b) (g := fun ω => deriv (pv M d) r * Y b ω) (by fun_prop) fun k ω w => pd_fn _ _ _ _ r0 w]
  --> ⊢ r ^ 2 * (deriv (pv N c) r * SI fun ω => Y a ω * (deriv (pv M d) r * Y b ω)) + ↑(lof a) * (↑(lof a) + 1) * (pv N c r * (pv M d r * SI fun ω => Y a ω * Y b ω)) = …
  simp only [mul_left_comm (Y a _), SI_mul, Y_on]; /-> ⊢ r ^ 2 * (deriv (pv N c) r * (deriv (pv M d) r * if a = b then 1 else 0)) + ↑(lof a) * (↑(lof a) + 1) * (pv N c r * (pv M d r * if a = b then 1 else 0)) = … -/ split_ifs <;> ring
def mom (R : ℝ → ℝ) (n : ℕ) := ∫ r in 0..1, r ^ n * R r
lemma mom_pv (N c k) : mom (pv N c) k = ∑ n ∈ range N, c n / (n + k + 1) := by
  simp only [mom, pv, mul_sum, mul_left_comm _ (c _), ← pow_add]; ii; sc; simp; /-> x✝ : x✝¹ ∈ range N  ⊢ c x✝¹ * (↑k + ↑x✝¹ + 1)⁻¹ = c x✝¹ / (↑x✝¹ + ↑k + 1) -/ ring
lemma ov_u (a N c) {u} (h : Test u) : BI (fun x => fn a N c x * u x) = ∑ n ∈ range N, c n * mom (wv u a) (n + 2) := by
  simp only [fn_eq, sum_mul, mul_assoc]; bi; sc; congr 1
  --> x✝ : x✝¹ ∈ range N  ⊢ (BI fun x => mono x✝¹ a x * u x) = mom (wv u a) (x✝¹ + 2)
  refine polar (by fun_prop) 0 _ fun r r0 _ _ => ?_
  --> x✝² : x✝³ ∈ range N;  r : ℝ;  r0 : 0 < r;  x✝¹ : r ≤ 1;  x✝ : r ≠ 0
  --> ⊢ (r ^ 2 * SI fun ω => mono x✝³ a (r • ω) * u (r • ω)) = r ^ (x✝³ + 2) * wv u a r
  simp only [wv, ← SI_mul]; /-> ⊢ (SI fun x => r ^ 2 * (mono x✝³ a (r • x) * u (r • x))) = SI fun x => r ^ (x✝³ + 2) * (Y a x * u (r • x)) -/ exact SI_congr fun ω w => by simp only [mono, Yh, nsm r0 w, dsm r0 w]; /-> ω : Space;  w : ‖ω‖ = 1  ⊢ r ^ 2 * (r ^ x✝³ * Y a ω * u (r • ω)) = r ^ (x✝³ + 2) * (Y a ω * u (r • ω)) -/ ring
lemma ov_f (a N c b M d) : BI (fun x => fn a N c x * fn b M d x) = if a = b then ∑ n ∈ range N, c n * ∑ m ∈ range M, d m / (m + n + 3) else 0 := by
  rw [polar (by fun_prop) 0 (fun r => (if a = b then 1 else 0) * ∑ n ∈ range N, c n * (r ^ (n + 2) * pv M d r))]
  --> ⊢ ∫ (r : ℝ) in 0..1, (if a = b then 1 else 0) * ∑ n ∈ range N, c n * (r ^ (n + 2) * pv M d r) = …
  · ii; split_ifs; swap; /-> h✝ : ¬a = b  ⊢ 0 * ∑ x ∈ range N, c x * ∫ (x_1 : ℝ) in 0..1, x_1 ^ (x + 2) * pv M d x_1 = 0 -/ simp
    --> h✝ : a = b  ⊢ 1 * ∑ x ∈ range N, c x * ∫ (x_1 : ℝ) in 0..1, x_1 ^ (x + 2) * pv M d x_1 = …
    rw [one_mul]; sc; rw [← mom, mom_pv]; congr 1; sc; push_cast; /-> x✝² : x✝³ ∈ range N;  x✝ : x✝¹ ∈ range M  ⊢ d x✝¹ / (↑x✝¹ + (↑x✝³ + 2) + 1) = d x✝¹ / (↑x✝¹ + ↑x✝³ + 3) -/ ring
  --> ⊢ ∀ (r : ℝ), 0 < r → r ≤ 1 → r ≠ 0 → (r ^ 2 * SI fun ω => fn a N c (r • ω) * fn b M d (r • ω)) = (if a = b then 1 else 0) * ∑ n ∈ range N, c n * (r ^ (n + 2) * pv M d r)
  intro r r0 _ _
  --> r : ℝ;  r0 : 0 < r;  a✝¹ : r ≤ 1;  a✝ : r ≠ 0
  rw [← Y_on, mul_comm (SI _), ← SI_mul, ← SI_mul]
  --> ⊢ (SI fun x => r ^ 2 * (fn a N c (r • x) * fn b M d (r • x))) = SI fun x => (∑ n ∈ range N, c n * (r ^ (n + 2) * pv M d r)) * (Y a x * Y b x)
  refine SI_congr fun ω w => ?_
  --> ω : Space;  w : ‖ω‖ = 1  ⊢ r ^ 2 * (fn a N c (r • ω) * fn b M d (r • ω)) = … * (Y a ω * Y b ω)
  simp only [fn, Yh, nsm r0 w, dsm r0 w]; rw [pv]; simp only [sum_mul, mul_sum]; sc; /-> x✝ : x✝¹ ∈ range N  ⊢ r ^ 2 * (c x✝¹ * r ^ x✝¹ * Y a ω * (pv M d r * Y b ω)) = c x✝¹ * (r ^ (x✝¹ + 2) * pv M d r) * (Y a ω * Y b ω) -/ ring
lemma Tk_pv (l N c) {R : ℝ → ℝ} (h : Sm R) : Tk l (pv N c) R = ∑ n ∈ range N, c n * (n * R 1 + (l * (l + 1) - n * (n + 1)) * mom R n) / 2 := by
  have := h.continuous; have := h.continuous_deriv (by simp)
  --> this✝ : Continuous R;  this : Continuous (deriv R)
  have d (r) : deriv (pv N c) r = ∑ n ∈ range N, c n * (n * r ^ (n - 1)) := (HasDerivAt.fun_sum fun n _ => (hasDerivAt_pow n r).const_mul _).deriv
  rw [Tk, II_eq (fun r => ∑ n ∈ range N, c n * (n * (r ^ (n + 1) * deriv R r) + l * (l + 1) * (r ^ n * R r)) / 2)]
  --> ⊢ ∫ (x : ℝ) in 0..1, ∑ n ∈ range N, c n * (↑n * (x ^ (n + 1) * deriv R x) + ↑l * (↑l + 1) * (x ^ n * R x)) / 2 = …
  · ii; refine sumc fun n _ => ?_
    --> n : ℕ;  x✝ : n < N
    --> ⊢ c n * ((↑n * ∫ (x : ℝ) in 0..1, x ^ (n + 1) * deriv R x) + ↑l * (↑l + 1) * ∫ (x : ℝ) in 0..1, x ^ n * R x) / 2 = …
    have e := II_ftc (a := 0) (b := 1) (fun r => (hasDerivAt_pow (n + 1) r).fun_mul (h.differentiable (by simp) r).hasDerivAt) (by fun_prop)
    --> e : ∫ (x : ℝ) in 0..1, ↑(n + 1) * x ^ (n + 1 - 1) * R x + x ^ (n + 1) * deriv R x = 1 ^ (n + 1) * R 1 - 0 ^ (n + 1) * R 0
    simp only [mul_assoc] at e; ii at e; simp at e; unfold mom; /-> e : ((↑n + 1) * ∫ (x : ℝ) in 0..1, x ^ n * R x) + ∫ (x : ℝ) in 0..1, x ^ (n + 1) * deriv R x = R 1  ⊢ … = c n * (↑n * R 1 + (↑l * (↑l + 1) - ↑n * (↑n + 1)) * ∫ (r : ℝ) in 0..1, r ^ n * R r) / 2 -/ linear_combination c n * n / 2 * e
  --> ⊢ ∀ (x : ℝ), (x ^ 2 * (deriv (pv N c) x * deriv R x) + ↑l * (↑l + 1) * (pv N c x * R x)) / 2 = ∑ n ∈ range N, c n * (↑n * (x ^ (n + 1) * deriv R x) + ↑l * (↑l + 1) * (x ^ n * R x)) / 2
  intro r; simp only [d, pv, sum_mul, mul_sum, ← sum_add_distrib, sum_div]
  --> r : ℝ
  --> ⊢ ∑ i ∈ range N, (r ^ 2 * (c i * (↑i * r ^ (i - 1)) * deriv R r) + ↑l * (↑l + 1) * (c i * r ^ i * R r)) / 2 = ∑ n ∈ range N, c n * (↑n * (r ^ (n + 1) * deriv R r) + ↑l * (↑l + 1) * (r ^ n * R r)) / 2
  refine sumc fun n _ => ?_; /-> n : ℕ;  x✝ : n < N  ⊢ (r ^ 2 * (c n * (↑n * r ^ (n - 1)) * deriv R r) + ↑l * (↑l + 1) * (c n * r ^ n * R r)) / 2 = … -/ cases n <;> simp <;> ring
end CH
end
end

-- Module Pot
section
noncomputable section
namespace CH
open QM Finset Numerics Real
lemma Pl_d (l : ℕ) (c : ℝ) : ∃ d, HasDerivAt (Pl l) d c ∧ HasDerivAt (Pl (l + 1)) (c * d + (l + 1) * Pl l c) c ∧ (c ^ 2 - 1) * d = (l + 1) * (Pl (l + 1) c - c * Pl l c) := by
  induction l with
  --> ⊢ ∃ d, HasDerivAt (Pl 0) d c ∧ HasDerivAt (Pl (0 + 1)) (c * d + (↑0 + 1) * Pl 0 c) c ∧ (c ^ 2 - 1) * d = (↑0 + 1) * (Pl (0 + 1) c - c * Pl 0 c)
  | zero => exact ⟨0, by rw [funext Pl0]; exact hasDerivAt_const _ _, by rw [funext Pl1]; simpa using hasDerivAt_id' c, by simp⟩
  | succ l ih =>
    --> ih : ∃ d, HasDerivAt (Pl l) d c ∧ HasDerivAt (Pl (l + 1)) (c * d + (↑l + 1) * Pl l c) c ∧ (c ^ 2 - 1) * d = (↑l + 1) * (Pl (l + 1) c - c * Pl l c)
    --> ⊢ ∃ d, HasDerivAt (Pl (l + 1)) d c ∧ HasDerivAt (Pl (l + 1 + 1)) (c * d + (↑(l + 1) + 1) * Pl (l + 1) c) c ∧ (c ^ 2 - 1) * d = (↑(l + 1) + 1) * (Pl (l + 1 + 1) c - c * Pl (l + 1) c)
    obtain ⟨d, a, b, e⟩ := ih
    --> d : ℝ;  a : HasDerivAt (Pl l) d c;  b : HasDerivAt (Pl (l + 1)) (c * d + (↑l + 1) * Pl l c) c
    --> e : (c ^ 2 - 1) * d = (↑l + 1) * (Pl (l + 1) c - c * Pl l c)
    refine ⟨_, b, ?_, ?_⟩
    --> ⊢ HasDerivAt (Pl (l + 1 + 1)) (c * (c * d + (↑l + 1) * Pl l c) + (↑(l + 1) + 1) * Pl (l + 1) c) c
    · rw [funext (Pl2 l)]
      --> ⊢ HasDerivAt (fun x => ((2 * ↑l + 3) * x * Pl (l + 1) x - (↑l + 1) * Pl l x) / (↑l + 2)) … c
      refine (((((hasDerivAt_id' c).const_mul _).fun_mul b).fun_sub (a.const_mul _)).div_const _).congr_deriv ?_
      --> ⊢ ((2 * ↑l + 3) * 1 * Pl (l + 1) c + (2 * ↑l + 3) * c * (c * d + (↑l + 1) * Pl l c) - (↑l + 1) * d) / (↑l + 2) = c * (c * d + (↑l + 1) * Pl l c) + (↑(l + 1) + 1) * Pl (l + 1) c
      rw [div_eq_iff (by positivity)]; push_cast; /-> ⊢ … - (↑l + 1) * d = (c * (c * d + (↑l + 1) * Pl l c) + (↑l + 1 + 1) * Pl (l + 1) c) * (↑l + 2) -/ linear_combination (l + 1) * e
    --> ⊢ (c ^ 2 - 1) * (c * d + (↑l + 1) * Pl l c) = (↑(l + 1) + 1) * (Pl (l + 1 + 1) c - c * Pl (l + 1) c)
    · rw [Pl2]; push_cast; /-> ⊢ … = (↑l + 1 + 1) * (((2 * ↑l + 3) * c * Pl (l + 1) c - (↑l + 1) * Pl l c) / (↑l + 2) - c * Pl (l + 1) c) -/ linear_combination (norm := field) c * e
lemma Pl_d2 (l : ℕ) (c : ℝ) : HasDerivAt (fun c => Pl (l + 2) c - Pl l c) ((2 * l + 3) * Pl (l + 1) c) c := by
  obtain ⟨d, a, b, e⟩ := Pl_d l c
  obtain ⟨d', a', b', _⟩ := Pl_d (l + 1) c
  refine (b'.fun_sub a).congr_deriv ?_
  rw [a'.unique b]; push_cast; linear_combination e
lemma Pl_m (l) : Pl l (-1) = (-1) ^ l := by
  induction l using Nat.twoStepInduction <;> simp [Pl2, *]; field
lemma lam1 (l) : lam (fun _ => 1) l = if l = 0 then 4 * π else 0 := by
  cases l with
  --> ⊢ lam (fun x => 1) 0 = if 0 = 0 then 4 * π else 0
  | zero => simp [lam]; /-> ⊢ 2 * π * (1 + 1) = 4 * π -/ ring
  | succ l =>
    --> ⊢ lam (fun x => 1) (l + 1) = if l + 1 = 0 then 4 * π else 0
    have := II_ftc (a := -1) (b := 1) (Pl_d2 l) (by fun_prop)
    --> this : ∫ (x : ℝ) in -1..1, (2 * ↑l + 3) * Pl (l + 1) x = Pl (l + 2) 1 - Pl l 1 - (Pl (l + 2) (-1) - Pl l (-1))
    simp [Pl_one, Pl_m, pow_succ] at this
    --> this : 2 * ↑l + 3 = 0 ∨ ∫ (x : ℝ) in -1..1, Pl (l + 1) x = 0
    simp [lam, this.resolve_left (by positivity)]
lemma lam_rec {k : ℝ → ℝ} (h : ContinuousOn k (.Icc (-1) 1)) (a b : ℝ) (l : ℕ) : lam (fun c => (a + b * c) * k c) l = a * lam k l + b * ((l + 1) / (2 * l + 1) * lam k (l + 1) + l / (2 * l + 1) * lam k (l - 1)) := by
  have i (l) (t : ℝ) : IntervalIntegrable (fun c => t * (k c * Pl l c)) volume (-1) 1 := ContinuousOn.intervalIntegrable_of_Icc (by norm_num) (by fun_prop)
  unfold lam
  --> ⊢ 2 * π * ∫ (c : ℝ) in -1..1, (fun c => (a + b * c) * k c) c * Pl l c = a * (2 * π * ∫ (c : ℝ) in -1..1, k c * Pl l c) + b * ((↑l + 1) / (2 * ↑l + 1) * (2 * π * ∫ (c : ℝ) in -1..1, k c * Pl (l + 1) c) + ↑l / (2 * ↑l + 1) * (2 * π * ∫ (c : ℝ) in -1..1, k c * Pl (l - 1) c))
  rw [II_eq (fun c => a * (k c * Pl l c) + (b * ((l + 1) / (2 * l + 1)) * (k c * Pl (l + 1) c) + b * (l / (2 * l + 1)) * (k c * Pl (l - 1) c))) fun c => by linear_combination b * k c * Pl_rec l c,
    intervalIntegral.integral_add (i _ _) ((i _ _).add (i _ _)), intervalIntegral.integral_add (i _ _) (i _ _)]
  --> ⊢ 2 * π * ((∫ (x : ℝ) in -1..1, a * (k x * Pl l x)) + ((∫ (x : ℝ) in -1..1, b * ((↑l + 1) / (2 * ↑l + 1)) * (k x * Pl (l + 1) x)) + ∫ (x : ℝ) in -1..1, b * (↑l / (2 * ↑l + 1)) * (k x * Pl (l - 1) x))) = …
  simp only [II_mul]; /-> ⊢ 2 * π * ((a * ∫ (x : ℝ) in -1..1, k x * Pl l x) + ((b * ((↑l + 1) / (2 * ↑l + 1)) * ∫ (x : ℝ) in -1..1, k x * Pl (l + 1) x) + b * (↑l / (2 * ↑l + 1)) * ∫ (x : ℝ) in -1..1, k x * Pl (l - 1) x)) = a * (2 * π * ∫ (x : ℝ) in -1..1, k x * Pl l x) + b * ((↑l + 1) / (2 * ↑l + 1) * (2 * π * ∫ (x : ℝ) in -1..1, k x * Pl (l + 1) x) + ↑l / (2 * ↑l + 1) * (2 * π * ∫ (x : ℝ) in -1..1, k x * Pl (l - 1) x)) -/ ring
def Ds (r d c : ℝ) := √(r ^ 2 + d ^ 2 - 2 * r * d * c)
lemma Ds_comm (r d) : Ds r d = Ds d r := by ext c; unfold Ds; ring_nf
@[fun_prop] lemma Ds_c (r d) : Continuous (Ds r d) := by unfold Ds; fun_prop
section
variable {r d : ℝ} (r0 : 0 < r) (d0 : 0 < d) (n : r ≠ d)
include r0 d0 n
lemma Ds_f {c} (h : c ∈ Set.Icc (-1:ℝ) 1) : 0 < Ds r d c ∧ Ds r d c ^ 2 = r ^ 2 + d ^ 2 - 2 * r * d * c ∧ HasDerivAt (Ds r d) (-(r * d) / Ds r d c) c := by
  have p : 0 < r ^ 2 + d ^ 2 - 2 * r * d * c := by nlinarith [mul_pos r0 d0, h.2, sq_pos_of_ne_zero (sub_ne_zero.2 n)]
  exact ⟨sqrt_pos.2 p, sq_sqrt p.le, ((((hasDerivAt_id' c).const_mul (2 * r * d)).const_sub _).sqrt p.ne').congr_deriv (by unfold Ds; /-> ⊢ -(2 * r * d * 1) / (2 * √(r ^ 2 + d ^ 2 - 2 * r * d * c)) = -(r * d) / √(r ^ 2 + d ^ 2 - 2 * r * d * c) -/ ring)⟩
lemma Ds_e : Ds r d 1 = |d - r| ∧ Ds r d (-1) = r + d :=
  ⟨by rw [Ds, ← sqrt_sq_eq_abs]; ring_nf, by rw [Ds, ← sqrt_sq (add_pos r0 d0).le]; /-> ⊢ √(r ^ 2 + d ^ 2 - 2 * r * d * -1) = √((r + d) ^ 2) -/ ring_nf⟩
lemma Ds_i : ContinuousOn (fun c => (Ds r d c)⁻¹) (.Icc (-1) 1) := (Ds_c r d).continuousOn.inv₀ fun c h => (Ds_f r0 d0 n h).1.ne'
omit r0 d0 n in
lemma ftc1 {f : ℝ → ℝ} (g : ℝ → ℝ) (c : ContinuousOn f (.Icc (-1) 1)) (h : ∀ x ∈ Set.Icc (-1:ℝ) 1, HasDerivAt g (f x) x) : ∫ x in (-1)..1, f x = g 1 - g (-1) :=
  intervalIntegral.integral_eq_sub_of_hasDerivAt (fun x k => h x (by simpa using k)) (c.intervalIntegrable_of_Icc (by norm_num))
lemma lam_lt (lt : r < d) (l : ℕ) : lam (fun c => (Ds r d c)⁻¹) l = 4 * π / (2 * l + 1) * ((r / d) ^ l / d) ∧
    lam (Ds r d) l = 4 * π / (2 * l + 1) * ((r / d) ^ (l + 2) * d / (2 * l + 3) - (r / d) ^ l * d / (2 * l - 1)) := by
  have F := @Ds_f r d r0 d0 n; have I := Ds_i r0 d0 n
  --> F : ∀ {c : ℝ}, c ∈ Set.Icc (-1) 1 → 0 < Ds r d c ∧ Ds r d c ^ 2 = r ^ 2 + d ^ 2 - 2 * r * d * c ∧ HasDerivAt (Ds r d) (-(r * d) / Ds r d c) c
  --> I : ContinuousOn (fun c => (Ds r d c)⁻¹) (Set.Icc (-1) 1)
  obtain ⟨e1, e2⟩ := Ds_e r0 d0 n; rw [abs_of_pos (sub_pos.2 lt)] at e1
  --> e1 : Ds r d 1 = d - r;  e2 : Ds r d (-1) = r + d
  have R (l) := (lam_congr (k := Ds r d) (fun c h => by obtain ⟨a, b, _⟩ := F h; field_simp; linarith) l).trans (lam_rec I (r ^ 2 + d ^ 2) (-2 * r * d) l)
  --> R : ∀ (l : ℕ), lam (Ds r d) l = (r ^ 2 + d ^ 2) * lam (fun c => (Ds r d c)⁻¹) l + -2 * r * d * ((↑l + 1) / (2 * ↑l + 1) * lam (fun c => (Ds r d c)⁻¹) (l + 1) + ↑l / (2 * ↑l + 1) * lam (fun c => (Ds r d c)⁻¹) (l - 1))
  have A0 : lam (fun c => (Ds r d c)⁻¹) 0 = 4 * π / d := by
    simp only [lam, Pl0, mul_one]
    --> ⊢ 2 * π * ∫ (c : ℝ) in -1..1, (Ds r d c)⁻¹ = 4 * π / d
    rw [ftc1 (fun c => -Ds r d c / (r * d)) I fun c h => ((F h).2.2.fun_neg.div_const _).congr_deriv (by field), e1, e2]; /-> ⊢ 2 * π * (-(d - r) / (r * d) - -(r + d) / (r * d)) = 4 * π / d -/ field
  have B0 : lam (Ds r d) 0 = 4 * π * (r ^ 2 / d / 3 + d) := by
    simp only [lam, Pl0, mul_one]
    --> ⊢ 2 * π * ∫ (c : ℝ) in -1..1, Ds r d c = 4 * π * (r ^ 2 / d / 3 + d)
    rw [ftc1 (fun c => -Ds r d c ^ 3 / (3 * r * d)) (by fun_prop) fun c h => (((F h).2.2.fun_pow 3).fun_neg.div_const _).congr_deriv (by have := (F h).1; push_cast; field), e1, e2]; /-> ⊢ 2 * π * (-(d - r) ^ 3 / (3 * r * d) - -(r + d) ^ 3 / (3 * r * d)) = 4 * π * (r ^ 2 / d / 3 + d) -/ field
  have P (l : ℕ) : lam (Ds r d) (l + 1) = r * d * (lam (fun c => (Ds r d c)⁻¹) (l + 2) - lam (fun c => (Ds r d c)⁻¹) l) / (2 * l + 3) := by
    have i (l) : ContinuousOn (fun c => r * d * ((Ds r d c)⁻¹ * Pl l c)) (.Icc (-1) 1) := continuousOn_const.mul (I.mul (by fun_prop))
    have j (l) := (i l).intervalIntegrable_of_Icc (μ := volume) (by norm_num)
    --> j : ∀ (l : ℕ), IntervalIntegrable (fun c => r * d * ((Ds r d c)⁻¹ * Pl l c)) volume (-1) 1
    have := ftc1 (f := fun c => (2 * l + 3) * (Ds r d c * Pl (l + 1) c) - (r * d * ((Ds r d c)⁻¹ * Pl (l + 2) c) - r * d * ((Ds r d c)⁻¹ * Pl l c))) (fun c => Ds r d c * (Pl (l + 2) c - Pl l c)) (.sub (by fun_prop) ((i _).sub (i _))) fun c h => ((F h).2.2.fun_mul (Pl_d2 l c)).congr_deriv (by ring)
    --> this : ∫ (x : ℝ) in -1..1, (2 * ↑l + 3) * (Ds r d x * Pl (l + 1) x) - (r * d * ((Ds r d x)⁻¹ * Pl (l + 2) x) - r * d * ((Ds r d x)⁻¹ * Pl l x)) = Ds r d 1 * (Pl (l + 2) 1 - Pl l 1) - Ds r d (-1) * (Pl (l + 2) (-1) - Pl l (-1))
    rw [intervalIntegral.integral_sub (Continuous.intervalIntegrable (by fun_prop) ..) ((j _).sub (j _)), intervalIntegral.integral_sub (j _) (j _)] at this
    --> this : (∫ (x : ℝ) in -1..1, …) - ((∫ (x : ℝ) in -1..1, …) - ∫ (x : ℝ) in -1..1, r * d * ((Ds r d x)⁻¹ * Pl l x)) = …
    simp only [II_mul, Pl_one, Pl_m] at this
    --> this : ((2 * ↑l + 3) * ∫ (x : ℝ) in -1..1, Ds r d x * Pl (l + 1) x) - ((r * d * ∫ (x : ℝ) in -1..1, (Ds r d x)⁻¹ * Pl (l + 2) x) - r * d * ∫ (x : ℝ) in -1..1, (Ds r d x)⁻¹ * Pl l x) = Ds r d 1 * (1 - 1) - Ds r d (-1) * ((-1) ^ (l + 2) - (-1) ^ l)
    rw [eq_div_iff (by positivity)]; unfold lam; /-> ⊢ (2 * π * ∫ (c : ℝ) in -1..1, Ds r d c * Pl (l + 1) c) * (2 * ↑l + 3) = r * d * ((2 * π * ∫ (c : ℝ) in -1..1, (fun c => (Ds r d c)⁻¹) c * Pl (l + 2) c) - 2 * π * ∫ (c : ℝ) in -1..1, (fun c => (Ds r d c)⁻¹) c * Pl l c) -/ linear_combination 2 * π * this
  generalize lam (fun c => (Ds r d c)⁻¹) = A at *
  --> A : ℕ → ℝ
  --> R : ∀ (l : ℕ), lam (Ds r d) l = (r ^ 2 + d ^ 2) * A l + -2 * r * d * ((↑l + 1) / (2 * ↑l + 1) * A (l + 1) + ↑l / (2 * ↑l + 1) * A (l - 1))
  --> A0 : A 0 = 4 * π / d;  P : ∀ (l : ℕ), lam (Ds r d) (l + 1) = r * d * (A (l + 2) - A l) / (2 * ↑l + 3)
  --> ⊢ A l = 4 * π / (2 * ↑l + 1) * ((r / d) ^ l / d) ∧ lam (Ds r d) l = 4 * π / (2 * ↑l + 1) * ((r / d) ^ (l + 2) * d / (2 * ↑l + 3) - (r / d) ^ l * d / (2 * ↑l - 1))
  have a (l : ℕ) : A l = 4 * π / (2 * l + 1) * ((r / d) ^ l / d) := by
    induction l using Nat.twoStepInduction with
    --> ⊢ A 0 = 4 * π / (2 * ↑0 + 1) * ((r / d) ^ 0 / d)
    | zero => simp [A0]; /-> ⊢ 4 * π / d = 4 * π * d⁻¹ -/ ring
    --> ⊢ A 1 = 4 * π / (2 * ↑1 + 1) * ((r / d) ^ 1 / d)
    | one => have := R 0; simp only [B0, A0] at this; push_cast at this ⊢; /-> this : 4 * π * (r ^ 2 / d / 3 + d) = (r ^ 2 + d ^ 2) * (4 * π / d) + -2 * r * d * ((0 + 1) / (2 * 0 + 1) * A 1 + 0 / (2 * 0 + 1) * (4 * π / d))  ⊢ A 1 = 4 * π / (2 * 1 + 1) * ((r / d) ^ 1 / d) -/ linear_combination (norm := field) this / (2 * r * d)
    | more l a b =>
      --> a : A l = 4 * π / (2 * ↑l + 1) * ((r / d) ^ l / d)
      --> b : A (l + 1) = 4 * π / (2 * ↑(l + 1) + 1) * ((r / d) ^ (l + 1) / d)
      --> ⊢ A (l + 2) = 4 * π / (2 * ↑(l + 2) + 1) * ((r / d) ^ (l + 2) / d)
      have := R (l + 1); simp only [P, Nat.add_sub_cancel, a, b, pow_succ (r / d)] at this ⊢; push_cast at this ⊢
      --> this : r * d * (A (l + 2) - 4 * π / (2 * ↑l + 1) * ((r / d) ^ l / d)) / (2 * ↑l + 3) = (r ^ 2 + d ^ 2) * (4 * π / (2 * (↑l + 1) + 1) * ((r / d) ^ l * (r / d) / d)) + -2 * r * d * ((↑l + 1 + 1) / (2 * (↑l + 1) + 1) * A (l + 1 + 1) + (↑l + 1) / (2 * (↑l + 1) + 1) * (4 * π / (2 * ↑l + 1) * ((r / d) ^ l / d)))
      --> ⊢ A (l + 2) = 4 * π / (2 * (↑l + 2) + 1) * ((r / d) ^ l * (r / d) * (r / d) / d)
      generalize (r / d) ^ l = q at *
      --> q : ℝ;  a : A l = 4 * π / (2 * ↑l + 1) * (q / d)
      --> this : r * d * (A (l + 2) - 4 * π / (2 * ↑l + 1) * (q / d)) / (2 * ↑l + 3) = (r ^ 2 + d ^ 2) * (4 * π / (2 * (↑l + 1) + 1) * (q * (r / d) / d)) + -2 * r * d * (… + (↑l + 1) / (2 * (↑l + 1) + 1) * (4 * π / (2 * ↑l + 1) * (q / d)))
      --> ⊢ A (l + 2) = 4 * π / (2 * (↑l + 2) + 1) * (q * (r / d) * (r / d) / d)
      linear_combination (norm := field) this * ((2 * l + 3) / (2 * l + 5) / (r * d))
  refine ⟨a l, ?_⟩
  --> ⊢ lam (Ds r d) l = 4 * π / (2 * ↑l + 1) * ((r / d) ^ (l + 2) * d / (2 * ↑l + 3) - (r / d) ^ l * d / (2 * ↑l - 1))
  cases l with
  --> ⊢ lam (Ds r d) 0 = 4 * π / (2 * ↑0 + 1) * ((r / d) ^ (0 + 2) * d / (2 * ↑0 + 3) - (r / d) ^ 0 * d / (2 * ↑0 - 1))
  | zero => rw [B0]; push_cast; /-> ⊢ 4 * π * (r ^ 2 / d / 3 + d) = 4 * π / (2 * 0 + 1) * ((r / d) ^ 2 * d / (2 * 0 + 3) - (r / d) ^ 0 * d / (2 * 0 - 1)) -/ field
  --> ⊢ lam (Ds r d) (l + 1) = 4 * π / (2 * ↑(l + 1) + 1) * ((r / d) ^ (l + 1 + 2) * d / (2 * ↑(l + 1) + 3) - (r / d) ^ (l + 1) * d / (2 * ↑(l + 1) - 1))
  | succ l => simp only [P, a, pow_succ (r / d)]; push_cast; rw [show (2 * (l + 1) - 1 : ℝ) = 2 * l + 1 by ring]; /-> ⊢ r * d * (4 * π / (2 * (↑l + 2) + 1) * ((r / d) ^ l * (r / d) * (r / d) / d) - 4 * π / (2 * ↑l + 1) * ((r / d) ^ l / d)) / (2 * ↑l + 3) = 4 * π / (2 * (↑l + 1) + 1) * ((r / d) ^ l * (r / d) * (r / d) * (r / d) * d / (2 * (↑l + 1) + 3) - (r / d) ^ l * (r / d) * d / (2 * ↑l + 1)) -/ field
def kw (p e : ℕ) (r d : ℝ) := (min r d / max r d) ^ p * max r d ^ e / max r d
lemma lam_ne (l : ℕ) : lam (fun c => (Ds r d c)⁻¹) l = 4 * π / (2 * l + 1) * kw l 0 r d ∧
    lam (Ds r d) l = 4 * π / (2 * l + 1) * (kw (l + 2) 2 r d / (2 * l + 3) - kw l 2 r d / (2 * l - 1)) := by
  rcases n.lt_or_gt with h | h
  --> h : r < d
  · simpa [kw, h.le, sq, mul_div_assoc, div_eq_mul_inv, mul_assoc, d0.ne'] using lam_lt r0 d0 n h l
  --> h : d < r
  · rw [Ds_comm]; /-> ⊢ lam (fun c => (Ds d r c)⁻¹) l = 4 * π / (2 * ↑l + 1) * kw l 0 r d ∧ lam (Ds d r) l = … -/ simpa [kw, h.le, sq, mul_div_assoc, div_eq_mul_inv, mul_assoc, r0.ne'] using lam_lt d0 r0 n.symm h l
lemma lam_sq : lam (fun c => (Ds r d c)⁻¹ ^ 2) 0 = 2 * π / (r * d) * (log (r - -d) - log (r - d)) := by
  have F := @Ds_f r d r0 d0 n
  --> F : ∀ {c : ℝ}, c ∈ Set.Icc (-1) 1 → 0 < Ds r d c ∧ Ds r d c ^ 2 = r ^ 2 + d ^ 2 - 2 * r * d * c ∧ HasDerivAt (Ds r d) (-(r * d) / Ds r d c) c
  obtain ⟨e1, e2⟩ := Ds_e r0 d0 n
  --> e1 : Ds r d 1 = |d - r|;  e2 : Ds r d (-1) = r + d
  simp only [lam, Pl0, mul_one]
  --> ⊢ 2 * π * ∫ (c : ℝ) in -1..1, (Ds r d c)⁻¹ ^ 2 = 2 * π / (r * d) * (log (r - -d) - log (r - d))
  rw [ftc1 (f := fun c => (Ds r d c)⁻¹ ^ 2) (fun c => -log (Ds r d c) / (r * d)) ((Ds_i r0 d0 n).pow 2) fun c h => (((F h).2.2.log (F h).1.ne').fun_neg.div_const _).congr_deriv (by field), e1, e2, abs_sub_comm, log_abs, sub_neg_eq_add]; /-> ⊢ 2 * π * (-log (r - d) / (r * d) - -log (r + d) / (r * d)) = 2 * π / (r * d) * (log (r + d) - log (r - d)) -/ ring
end
lemma kw_i (p e n) {d : ℝ} (d0 : 0 < d) : Continuous fun r => r ^ (n + 2) * kw p e r d := by
  unfold kw; /-> ⊢ Continuous fun r => r ^ (n + 2) * ((min r d / max r d) ^ p * max r d ^ e / max r d) -/ fun_prop (disch := intro x; positivity)
lemma wint_eq (p e n) {d : ℝ} (d0 : 0 < d) (d1 : d ≤ 1) : ∫ r in 0..1, r ^ (n + 2) * kw p e r d = wint p e n d := by
  rw [← intervalIntegral.integral_add_adjacent_intervals (b := d) ((kw_i p e n d0).intervalIntegrable ..) ((kw_i p e n d0).intervalIntegrable ..), wint]
  --> ⊢ (∫ (x : ℝ) in 0..d, x ^ (n + 2) * kw p e x d) + ∫ (x : ℝ) in d..1, x ^ (n + 2) * kw p e x d = d ^ (n + 2 + e) / (↑n + 3 + ↑p) + if n + 2 + e = p then -(d ^ p * log d) else (d ^ p - d ^ (n + 2 + e)) / (↑n + 2 + ↑e - ↑p)
  congr 1
  --> ⊢ ∫ (x : ℝ) in 0..d, x ^ (n + 2) * kw p e x d = d ^ (n + 2 + e) / (↑n + 3 + ↑p)
  · rw [intervalIntegral.integral_congr (g := fun r => d ^ e / d ^ (p + 1) * r ^ (n + 2 + p)) fun r h => by rw [Set.uIcc_of_le d0.le] at h; simp [kw, h.2]; /-> r : ℝ;  h : r ∈ Set.Icc 0 d  ⊢ r ^ (n + 2) * ((r / d) ^ p * d ^ e / d) = d ^ e / d ^ (p + 1) * r ^ (n + 2 + p) -/ ring]
    --> ⊢ ∫ (x : ℝ) in 0..d, d ^ e / d ^ (p + 1) * x ^ (n + 2 + p) = d ^ (n + 2 + e) / (↑n + 3 + ↑p)
    simp; /-> ⊢ d ^ e / d ^ (p + 1) * (d ^ (n + 2 + p + 1) / (↑n + 2 + ↑p + 1)) = d ^ (n + 2 + e) / (↑n + 3 + ↑p) -/ field
  --> ⊢ ∫ (x : ℝ) in d..1, x ^ (n + 2) * kw p e x d = if n + 2 + e = p then -(d ^ p * log d) else (d ^ p - d ^ (n + 2 + e)) / (↑n + 2 + ↑e - ↑p)
  rw [intervalIntegral.integral_congr (g := fun r => d ^ p * r ^ ((n + 2 + e : ℕ) - p - 1 : ℤ)) fun r h => by
    --> r : ℝ;  h : r ∈ Set.uIcc d 1
    --> ⊢ r ^ (n + 2) * kw p e r d = (fun r => d ^ p * r ^ (↑(n + 2 + e) - ↑p - 1)) r
    rw [Set.uIcc_of_le d1] at h; have := (d0.trans_le h.1).ne'
    --> h : r ∈ Set.Icc d 1;  this : r ≠ 0
    simp only [zpow_sub₀ this, zpow_natCast]; simp [kw, h.1]; ring, II_mul]
  --> ⊢ d ^ p * ∫ (x : ℝ) in d..1, x ^ (↑(n + 2 + e) - ↑p - 1) = …
  split_ifs with h
  --> h : n + 2 + e = p  ⊢ d ^ p * ∫ (x : ℝ) in d..1, x ^ (↑(n + 2 + e) - ↑p - 1) = -(d ^ p * log d)
  · simp [h, integral_inv_of_pos d0]
  --> h : ¬n + 2 + e = p
  --> ⊢ d ^ p * ∫ (x : ℝ) in d..1, x ^ (↑(n + 2 + e) - ↑p - 1) = (d ^ p - d ^ (n + 2 + e)) / (↑n + 2 + ↑e - ↑p)
  · rw [integral_zpow (.inr ⟨by omega, by simp [d1, d0]⟩), sub_add_cancel, zpow_sub₀ d0.ne', one_zpow, zpow_natCast, zpow_natCast, ← mul_div_assoc]
    --> ⊢ d ^ p * (1 - d ^ (n + 2 + e) / d ^ p) / (↑(↑(n + 2 + e) - ↑p - 1) + 1) = …
    congr 1; field; push_cast; /-> ⊢ ↑n + 2 + ↑e - ↑p - 1 + 1 = ↑n + 2 + ↑e - ↑p -/ ring
lemma logi (k : ℕ) (a x y : ℝ) : IntervalIntegrable (fun r => r ^ k * log (r - a)) volume x y :=
  IntervalIntegrable.continuousOn_mul (by simpa using (intervalIntegral.intervalIntegrable_log' (a := x - a) (b := y - a)).comp_sub_right a) (by fun_prop)
lemma logint_eq (k : ℕ) (a : ℝ) : ∫ r in 0..1, r ^ k * log (r - a) = logint k a := by
  have g (r : ℝ) := (geom_sum₂_mul r a (k + 1)).symm
  --> g : ∀ (r : ℝ), r ^ (k + 1) - a ^ (k + 1) = (∑ i ∈ range (k + 1), r ^ i * a ^ (k + 1 - 1 - i)) * (r - a)
  rw [integral_eq_of_hasDerivAt_off_countable (fun r => ((r ^ (k + 1) - a ^ (k + 1)) * log (r - a) - ∑ i ∈ range (k + 1), r ^ (i + 1) * (a ^ (k - i) / (i + 1))) / (k + 1)) _ (Set.countable_singleton a) _ _ (logi ..)]
  --> ⊢ ((1 ^ (k + 1) - a ^ (k + 1)) * log (1 - a) - ∑ i ∈ range (k + 1), 1 ^ (i + 1) * (a ^ (k - i) / (↑i + 1))) / (↑k + 1) - ((0 ^ (k + 1) - a ^ (k + 1)) * log (0 - a) - ∑ i ∈ range (k + 1), 0 ^ (i + 1) * (a ^ (k - i) / (↑i + 1))) / (↑k + 1) = logint k a
  · simp [logint]; /-> ⊢ ((1 - a ^ (k + 1)) * log (1 - a) - ∑ x ∈ range (k + 1), a ^ (k - x) / (↑x + 1)) / (↑k + 1) - -(a ^ (k + 1) * log a) / (↑k + 1) = ((1 - a ^ (k + 1)) * log (1 - a) + a ^ (k + 1) * log a - ∑ x ∈ range (k + 1), a ^ (k - x) / (↑x + 1)) / (↑k + 1) -/ ring
  --> ⊢ ContinuousOn (fun r => ((r ^ (k + 1) - a ^ (k + 1)) * log (r - a) - ∑ i ∈ range (k + 1), r ^ (i + 1) * (a ^ (k - i) / (↑i + 1))) / (↑k + 1)) (Set.uIcc 0 1)
  · simp only [g, mul_assoc]
    --> ⊢ ContinuousOn (fun r => ((∑ i ∈ range (k + 1), r ^ i * a ^ (k + 1 - 1 - i)) * ((r - a) * log (r - a)) - …) / (↑k + 1)) (Set.uIcc 0 1)
    exact ((Continuous.sub (.mul (by fun_prop) (continuous_mul_log.comp (continuous_sub_right a))) (by fun_prop)).div_const _).continuousOn
  --> ⊢ ∀ x ∈ Set.Ioo (min 0 1) (max 0 1) \ {a}, HasDerivAt (fun r => ((r ^ (k + 1) - a ^ (k + 1)) * log (r - a) - ∑ i ∈ range (k + 1), r ^ (i + 1) * (a ^ (k - i) / (↑i + 1))) / (↑k + 1)) (x ^ k * log (x - a)) x
  intro r h
  --> r : ℝ;  h : r ∈ Set.Ioo (min 0 1) (max 0 1) \ {a}  ⊢ HasDerivAt … (r ^ k * log (r - a)) r
  have n : r - a ≠ 0 := sub_ne_zero.2 h.2
  refine (((((hasDerivAt_pow _ r).sub_const _).fun_mul (((hasDerivAt_id' r).sub_const a).log n)).fun_sub (.fun_sum fun i _ => (hasDerivAt_pow _ r).mul_const _)).div_const _).congr_deriv ?_
  --> ⊢ (↑(k + 1) * r ^ (k + 1 - 1) * log (r - a) + (r ^ (k + 1) - a ^ (k + 1)) * (1 / (r - a)) - ∑ i ∈ range (k + 1), ↑(i + 1) * r ^ (i + 1 - 1) * (a ^ (k - i) / (↑i + 1))) / (↑k + 1) = r ^ k * log (r - a)
  rw [sumc (g := fun i => r ^ i * a ^ (k - i)) fun i _ => by push_cast; field, g]; push_cast; /-> ⊢ ((↑k + 1) * r ^ k * log (r - a) + (∑ x ∈ range (k + 1), r ^ x * a ^ (k - x)) * (r - a) * (1 / (r - a)) - ∑ i ∈ range (k + 1), r ^ i * a ^ (k - i)) / (↑k + 1) = r ^ k * log (r - a) -/ field
lemma dint_eq (p e m n) : IntervalIntegrable (fun d => d ^ (m + 2) * wint p e n d) volume 0 1 ∧ ∫ d in 0..1, d ^ (m + 2) * wint p e n d = dint p e m n := by
  unfold wint dint; split_ifs with h
  --> h : n + 2 + e = p
  --> ⊢ IntervalIntegrable (fun d => d ^ (m + 2) * (d ^ (n + 2 + e) / (↑n + 3 + ↑p) + -(d ^ p * log d))) volume 0 1 ∧ ∫ (d : ℝ) in 0..1, d ^ (m + 2) * (d ^ (n + 2 + e) / (↑n + 3 + ↑p) + -(d ^ p * log d)) = (1 / (↑n + 3 + ↑p) + 1 / (↑m + 3 + ↑p)) / (↑m + ↑n + 5 + ↑e)
  · have : ∀ d : ℝ, d ^ (m + 2) * (d ^ (n + 2 + e) / (n + 3 + p) + -(d ^ p * log d)) = d ^ (m + 2 + p) / (n + 3 + p) - d ^ (m + 2 + p) * log (d - 0) := fun d => by rw [h, sub_zero]; /-> d : ℝ  ⊢ d ^ (m + 2) * (d ^ p / (↑n + 3 + ↑p) + -(d ^ p * log d)) = d ^ (m + 2 + p) / (↑n + 3 + ↑p) - d ^ (m + 2 + p) * log d -/ ring
    simp only [this]
    --> ⊢ IntervalIntegrable (fun d => d ^ (m + 2 + p) / (↑n + 3 + ↑p) - d ^ (m + 2 + p) * log (d - 0)) volume 0 1 ∧ ∫ (d : ℝ) in 0..1, d ^ (m + 2 + p) / (↑n + 3 + ↑p) - d ^ (m + 2 + p) * log (d - 0) = …
    refine ⟨.sub (by simp) (logi ..), ?_⟩
    --> ⊢ ∫ (d : ℝ) in 0..1, d ^ (m + 2 + p) / (↑n + 3 + ↑p) - d ^ (m + 2 + p) * log (d - 0) = (1 / (↑n + 3 + ↑p) + 1 / (↑m + 3 + ↑p)) / (↑m + ↑n + 5 + ↑e)
    rw [intervalIntegral.integral_sub (by simp) (logi ..), logint_eq, logint, sum_range_succ, sum_eq_zero fun i h => by simp at h ⊢; /-> i : ℕ;  h : i < m + 2 + p  ⊢ ¬m + 2 + p - i = 0 ∨ ↑i + 1 = 0 -/ omega]
    --> ⊢ (∫ (x : ℝ) in 0..1, x ^ (m + 2 + p) / (↑n + 3 + ↑p)) - ((1 - 0 ^ (m + 2 + p + 1)) * log |1 - 0| + 0 ^ (m + 2 + p + 1) * log |0| - (0 + 0 ^ (m + 2 + p - (m + 2 + p)) / (↑(m + 2 + p) + 1))) / (↑(m + 2 + p) + 1) = …
    simp; subst h; push_cast; /-> this : ∀ (d : ℝ), d ^ (m + 2) * (d ^ (n + 2 + e) / (↑n + 3 + ↑(n + 2 + e)) + -(d ^ (n + 2 + e) * log d)) = d ^ (m + 2 + (n + 2 + e)) / (↑n + 3 + ↑(n + 2 + e)) - d ^ (m + 2 + (n + 2 + e)) * log (d - 0)  ⊢ (↑m + 2 + (↑n + 2 + ↑e) + 1)⁻¹ / (↑n + 3 + (↑n + 2 + ↑e)) - -(↑m + 2 + (↑n + 2 + ↑e) + 1)⁻¹ / (↑m + 2 + (↑n + 2 + ↑e) + 1) = ((↑n + 3 + (↑n + 2 + ↑e))⁻¹ + (↑m + 3 + (↑n + 2 + ↑e))⁻¹) / (↑m + ↑n + 5 + ↑e) -/ field
  --> h : ¬n + 2 + e = p
  --> ⊢ IntervalIntegrable (fun d => d ^ (m + 2) * (d ^ (n + 2 + e) / (↑n + 3 + ↑p) + (d ^ p - d ^ (n + 2 + e)) / (↑n + 2 + ↑e - ↑p))) volume 0 1 ∧ ∫ (d : ℝ) in 0..1, d ^ (m + 2) * (d ^ (n + 2 + e) / (↑n + 3 + ↑p) + (d ^ p - d ^ (n + 2 + e)) / (↑n + 2 + ↑e - ↑p)) = (1 / (↑n + 3 + ↑p) + 1 / (↑m + 3 + ↑p)) / (↑m + ↑n + 5 + ↑e)
  refine ⟨Continuous.intervalIntegrable (by fun_prop) .., ?_⟩
  --> ⊢ ∫ (d : ℝ) in 0..1, d ^ (m + 2) * (d ^ (n + 2 + e) / (↑n + 3 + ↑p) + (d ^ p - d ^ (n + 2 + e)) / (↑n + 2 + ↑e - ↑p)) = (1 / (↑n + 3 + ↑p) + 1 / (↑m + 3 + ↑p)) / (↑m + ↑n + 5 + ↑e)
  have : (n + 2 + e - p : ℝ) ≠ 0 := sub_ne_zero.2 (by exact_mod_cast h)
  simp only [mul_add, ← mul_div_assoc, mul_sub, ← pow_add]; ii; simp; /-> ⊢ (↑m + 2 + (↑n + 2 + ↑e) + 1)⁻¹ / (↑n + 3 + ↑p) + ((↑m + 2 + ↑p + 1)⁻¹ - (↑m + 2 + (↑n + 2 + ↑e) + 1)⁻¹) / (↑n + 2 + ↑e - ↑p) = ((↑n + 3 + ↑p)⁻¹ + (↑m + 3 + ↑p)⁻¹) / (↑m + ↑n + 5 + ↑e) -/ field
structure Ker (k : ℝ → ℝ) : Prop where
  c : ContinuousOn k (.Ioi 0)
  w : ∀ X : Space, Weight fun x => k ‖x - X‖
lemma ker0 : Ker fun D => D⁻¹ ^ 2 := ⟨(continuousOn_id.inv₀ fun _ h => ne_of_gt h).pow 2, fun X => by simp only [inv_pow]; /-> ⊢ Weight fun x => (‖x - X‖ ^ 2)⁻¹ -/ fun_prop⟩
lemma ker1 : Ker fun D => D⁻¹ := ⟨continuousOn_id.inv₀ fun _ h => ne_of_gt h, fun X => by fun_prop⟩
lemma ker2 : Ker fun _ => 1 := ⟨by fun_prop, fun X => by fun_prop⟩
lemma ker3 : Ker fun D => D := ⟨by fun_prop, fun X => by fun_prop⟩
lemma ker4 : Ker fun D => D ^ 2 := ⟨by fun_prop, fun X => by fun_prop⟩
def Pot (k : ℝ → ℝ) (d : ℝ) (l n : ℕ) := ∫ r in 0..1, r ^ (n + 2) * lam (fun c => k (Ds r d c)) l
variable {k j : ℝ → ℝ} {d : ℝ}
lemma Ker.pot (h : Ker k) {X : Space} (x0 : X ≠ 0) (n a) : BI (fun x => k ‖x - X‖ * mono n a x) = Pot k ‖X‖ (lof a) n * Yh a X := by
  rw [Pot, ← intervalIntegral.integral_mul_const]
  --> ⊢ … = ∫ (x : ℝ) in 0..1, x ^ (n + 2) * lam (fun c => k (Ds x ‖X‖ c)) (lof a) * Yh a X
  have := h.w X; generalize hf : (fun x => k ‖x - X‖) = f at this
  --> f : Space → ℝ;  hf : (fun x => k ‖x - X‖) = f;  this : Weight f
  refine polar (by simp only [congrFun hf]; fun_prop) ‖X‖ _ fun r r0 _ ne => ?_
  --> r : ℝ;  r0 : 0 < r;  x✝ : r ≤ 1;  ne : r ≠ ‖X‖
  --> ⊢ (r ^ 2 * SI fun ω => k ‖r • ω - X‖ * mono n a (r • ω)) = r ^ (n + 2) * lam (fun c => k (Ds r ‖X‖ c)) (lof a) * Yh a X
  rw [mul_assoc, Yh, ← fh a (dir_n x0) (k := fun c => k (Ds r ‖X‖ c)) (h.c.comp (Ds_c _ _).continuousOn fun c m => (Ds_f r0 (norm_pos_iff.2 x0) ne m).1), ← SI_mul, ← SI_mul]
  --> ⊢ (SI fun x => r ^ 2 * (k ‖r • x - X‖ * mono n a (r • x))) = SI fun x => r ^ (n + 2) * (k (Ds r ‖X‖ (inner ℝ (dir X) x)) * Y a x)
  refine SI_congr fun ω w => ?_
  --> ω : Space;  w : ‖ω‖ = 1
  --> ⊢ r ^ 2 * (k ‖r • ω - X‖ * mono n a (r • ω)) = r ^ (n + 2) * (k (Ds r ‖X‖ (inner ℝ (dir X) ω)) * Y a ω)
  have : Ds r ‖X‖ (inner ℝ (dir X) ω) = ‖r • ω - X‖ := by
    rw [← sqrt_sq (norm_nonneg (_ - _)), norm_sub_sq_real, nsm r0 w, Ds, dir, real_inner_smul_left, real_inner_smul_left, real_inner_comm]
    --> ⊢ √(r ^ 2 + ‖X‖ ^ 2 - 2 * r * ‖X‖ * (‖X‖⁻¹ * inner ℝ ω X)) = √(r ^ 2 - 2 * (r * inner ℝ ω X) + ‖X‖ ^ 2)
    have := norm_pos_iff.2 x0; congr 1; /-> this : 0 < ‖X‖  ⊢ r ^ 2 + ‖X‖ ^ 2 - 2 * r * ‖X‖ * (‖X‖⁻¹ * inner ℝ ω X) = r ^ 2 - 2 * (r * inner ℝ ω X) + ‖X‖ ^ 2 -/ field
  simp only [mono, Yh, nsm r0 w, dsm r0 w, this]; /-> ⊢ r ^ 2 * (k ‖r • ω - X‖ * (r ^ n * Y a ω)) = r ^ (n + 2) * (k ‖r • ω - X‖ * Y a ω) -/ ring
lemma II_ae {f : ℝ → ℝ} (d : ℝ) (g : ℝ → ℝ) (h : ∀ r, 0 < r → r ≠ d → f r = g r) : ∫ r in 0..1, f r = ∫ r in 0..1, g r :=
  intervalIntegral.integral_congr_ae ((volume.ae_ne d).mono fun r n m => h r (by simp at m; exact m.1) n)
lemma pot1_eq (d0 : 0 < d) (d1 : d ≤ 1) (l n) : Pot (fun D => D⁻¹) d l n = pot1 d l n := by
  simp only [pot1, ← wint_eq _ _ _ d0 d1, ← II_mul]
  --> ⊢ Pot (fun D => D⁻¹) d l n = ∫ (x : ℝ) in 0..1, 4 * π / (2 * ↑l + 1) * (x ^ (n + 2) * kw l 0 x d)
  exact II_ae d _ fun r r0 ne => by rw [(lam_ne r0 d0 ne l).1]; push_cast; /-> r : ℝ;  r0 : 0 < r;  ne : r ≠ d  ⊢ r ^ (n + 2) * (4 * π / (2 * ↑l + 1) * kw l 0 r d) = 4 * π / (2 * ↑l + 1) * (r ^ (n + 2) * kw l 0 r d) -/ ring
lemma pot3_eq (d0 : 0 < d) (d1 : d ≤ 1) (l n) : Pot (fun D => D) d l n = pot3 d l n := by
  simp only [pot3, ← wint_eq _ _ _ d0 d1, ← intervalIntegral.integral_div]
  --> ⊢ Pot (fun D => D) d l n = 4 * π / (2 * ↑l + 1) * ((∫ (x : ℝ) in 0..1, x ^ (n + 2) * kw (l + 2) 2 x d / (2 * ↑l + 3)) - ∫ (x : ℝ) in 0..1, x ^ (n + 2) * kw l 2 x d / (2 * ↑l - 1))
  rw [← II_sub ((kw_i _ _ _ d0).div_const _) ((kw_i _ _ _ d0).div_const _), ← II_mul]
  --> ⊢ Pot (fun D => D) d l n = ∫ (x : ℝ) in 0..1, 4 * π / (2 * ↑l + 1) * (… - …)
  exact II_ae d _ fun r r0 ne => by rw [(lam_ne r0 d0 ne l).2]; push_cast; /-> r : ℝ;  r0 : 0 < r;  ne : r ≠ d  ⊢ r ^ (n + 2) * (4 * π / (2 * ↑l + 1) * (kw (l + 2) 2 r d / (2 * ↑l + 3) - kw l 2 r d / (2 * ↑l - 1))) = 4 * π / (2 * ↑l + 1) * (r ^ (n + 2) * kw (l + 2) 2 r d / (2 * ↑l + 3) - r ^ (n + 2) * kw l 2 r d / (2 * ↑l - 1)) -/ ring
lemma pot2_eq (l n) : Pot (fun _ => 1) d l n = pot2 l n := by
  simp only [Pot, lam1, pot2]; split_ifs <;> simp; /-> h✝ : l = 0  ⊢ (↑n + 2 + 1)⁻¹ * (4 * π) = 4 * π / (↑n + 3) -/ ring
lemma pot0_eq (d0 : 0 < d) (n) : Pot (fun D => D⁻¹ ^ 2) d 0 n = 2 * π / d * (logint (n + 1) (-d) - logint (n + 1) d) := by
  rw [← logint_eq, ← logint_eq, ← intervalIntegral.integral_sub (logi ..) (logi ..), ← II_mul]
  --> ⊢ Pot (fun D => D⁻¹ ^ 2) d 0 n = ∫ (x : ℝ) in 0..1, 2 * π / d * (x ^ (n + 1) * log (x - -d) - x ^ (n + 1) * log (x - d))
  exact II_ae d _ fun r r0 ne => by rw [lam_sq r0 d0 ne]; /-> r : ℝ;  r0 : 0 < r;  ne : r ≠ d  ⊢ r ^ (n + 2) * (2 * π / (r * d) * (log (r - -d) - log (r - d))) = 2 * π / d * (r ^ (n + 1) * log (r - -d) - r ^ (n + 1) * log (r - d)) -/ field
def Ph (l : ℕ) (x : Space) := Pl l (dir x 2)
@[fun_prop] lemma Ph_s (l) : Slow (Ph l) := slow_dir (f := fun ω => Pl l (ω 2)) (by fun_prop)
lemma Ker.zon (h : Ker k) (d0 : 0 < d) (l n) : Pot k d l n = BI fun x => k ‖x - d • ez‖ * (‖x‖ ^ n * Ph l x) := by
  obtain ⟨b, c, e, c0, e1, e2⟩ := zonal l
  --> b : ℕ;  c : ℝ;  e : lof b = l;  c0 : c ≠ 0;  e1 : Y b ez = c
  --> e2 : ∀ (ω : Space), ‖ω‖ = 1 → Y b ω = c * Pl l (ω.ofLp 2)
  have := h.pot (X := d • ez) (by rw [← norm_pos_iff, nsm d0 ez_n]; exact d0) n b
  --> this : (BI fun x => k ‖x - d • ez‖ * mono n b x) = Pot k ‖d • ez‖ (lof b) n * Yh b (d • ez)
  rw [Yh, nsm d0 ez_n, dsm d0 ez_n, e, e1] at this
  --> this : (BI fun x => k ‖x - d • ez‖ * mono n b x) = Pot k d l n * c
  apply mul_left_cancel₀ c0; rw [mul_comm, ← this, ← BI_mul]
  --> ⊢ (BI fun x => k ‖x - d • ez‖ * mono n b x) = BI fun x => c * (k ‖x - d • ez‖ * (‖x‖ ^ n * Ph l x))
  exact BI_ae ((volume.ae_ne 0).mono fun x x0 _ => by simp only [mono, Yh, Ph, e2 _ (dir_n x0)]; /-> x : Space;  x0 : x ≠ 0;  x✝ : ‖x‖ ≤ 1  ⊢ k ‖x - d • ez‖ * (‖x‖ ^ n * (c * Pl l ((dir x).ofLp 2))) = c * (k ‖x - d • ez‖ * (‖x‖ ^ n * Pl l ((dir x).ofLp 2))) -/ ring)
lemma Ker.rc (h : Ker k) (g : Ker j) (e : ∀ D ≠ 0, j D = D ^ 2 * k D) (d0 : 0 < d) (l n : ℕ) : Pot j d l n = Pot k d l (n + 2) + d ^ 2 * Pot k d l n - 2 * d * ((l + 1) / (2 * l + 1) * Pot k d (l + 1) (n + 1) + l / (2 * l + 1) * Pot k d (l - 1) (n + 1)) := by
  simp only [h.zon d0, g.zon d0]
  --> ⊢ (BI fun x => j ‖x - d • ez‖ * (‖x‖ ^ n * Ph l x)) = ((BI fun x => k ‖x - d • ez‖ * (‖x‖ ^ (n + 2) * Ph l x)) + d ^ 2 * BI fun x => k ‖x - d • ez‖ * (‖x‖ ^ n * Ph l x)) - 2 * d * (((↑l + 1) / (2 * ↑l + 1) * BI fun x => k ‖x - d • ez‖ * (‖x‖ ^ (n + 1) * Ph (l + 1) x)) + ↑l / (2 * ↑l + 1) * BI fun x => k ‖x - d • ez‖ * (‖x‖ ^ (n + 1) * Ph (l - 1) x))
  have := h.w (d • ez); generalize hf : (fun x => k ‖x - d • ez‖) = f at this
  --> f : Space → ℝ;  hf : (fun x => k ‖x - d • ez‖) = f;  this : Weight f
  simp only [congrFun hf, ← BI_mul]
  --> ⊢ … = ((BI fun x => f x * (‖x‖ ^ (n + 2) * Ph l x)) + BI fun x => d ^ 2 * (f x * (‖x‖ ^ n * Ph l x))) - 2 * d * ((BI fun x => (↑l + 1) / (2 * ↑l + 1) * (f x * (‖x‖ ^ (n + 1) * Ph (l + 1) x))) + BI fun x => ↑l / (2 * ↑l + 1) * (f x * (‖x‖ ^ (n + 1) * Ph (l - 1) x)))
  simp (disch := fun_prop) only [← BI_add, ← BI_sub, ← BI_mul]
  --> ⊢ … = BI fun x => f x * (‖x‖ ^ (n + 2) * Ph l x) + d ^ 2 * (f x * (‖x‖ ^ n * Ph l x)) - 2 * d * (… + …)
  refine BI_ae ((volume.ae_ne (d • ez)).mono fun x x0 _ => ?_)
  --> x : Space;  x0 : x ≠ d • ez;  x✝ : ‖x‖ ≤ 1  ⊢ j ‖x - d • ez‖ * (‖x‖ ^ n * Ph l x) = …
  have : inner ℝ x (d • ez) = d * (‖x‖ * dir x 2) := by
    rw [inner_smul_right, real_inner_comm, ez, inn_unit]; congr 1; conv_lhs => rw [← dir_s x]
    --> ⊢ (‖x‖ • dir x).ofLp 2 = ‖x‖ * (dir x).ofLp 2
    rfl
  rw [e _ (by simpa [sub_eq_zero] using x0), norm_sub_sq_real, nsm d0 ez_n, this, congrFun hf]
  --> ⊢ (‖x‖ ^ 2 - 2 * (d * (‖x‖ * (dir x).ofLp 2)) + d ^ 2) * f x * (‖x‖ ^ n * Ph l x) = …
  unfold Ph; /-> ⊢ … * (‖x‖ ^ n * Pl l ((dir x).ofLp 2)) = f x * (‖x‖ ^ (n + 2) * Pl l ((dir x).ofLp 2)) + d ^ 2 * (f x * (‖x‖ ^ n * Pl l ((dir x).ofLp 2))) - 2 * d * ((↑l + 1) / (2 * ↑l + 1) * (f x * (‖x‖ ^ (n + 1) * Pl (l + 1) ((dir x).ofLp 2))) + ↑l / (2 * ↑l + 1) * (f x * (‖x‖ ^ (n + 1) * Pl (l - 1) ((dir x).ofLp 2)))) -/ linear_combination -2 * d * f x * ‖x‖ ^ (n + 1) * Pl_rec l (dir x 2)
lemma pot4_eq (d0 : 0 < d) (l n) : Pot (fun D => D ^ 2) d l n = pot4 d l n := by
  rw [ker2.rc ker4 (by simp) d0]; /-> ⊢ Pot (fun x => 1) d l (n + 2) + d ^ 2 * Pot (fun x => 1) d l n - 2 * d * ((↑l + 1) / (2 * ↑l + 1) * Pot (fun x => 1) d (l + 1) (n + 1) + ↑l / (2 * ↑l + 1) * Pot (fun x => 1) d (l - 1) (n + 1)) = pot4 d l n -/ simp [pot2_eq, pot4]
def DD (k : ℝ → ℝ) (f g : Space → ℝ) := BI fun x => f x * BI fun y => k ‖y - x‖ * g y
lemma DD_gen (h : Ker k) (I : ∀ f g : Space → ℝ, Rapid f → Rapid g → Integrable fun p : Space × Space => f p.1 * g p.2 * k ‖p.2 - p.1‖)
    {K : ℕ → ℕ → ℕ → ℝ} (hK : ∀ l m n, ∫ d in 0..1, d ^ (m + 2) * Pot k d l n = K l m n) {f g : Space → ℝ} {A B N M : ℕ} {c e : ℕ → ℕ → ℝ}
    (hf : ∀ᵐ x, f x = ∑ a ∈ range A, fn a N (c a) x) (hg : ∀ᵐ x, g x = ∑ a ∈ range B, fn a M (e a) x) :
    DD k f g = ∑ a ∈ range A, if a < B then ∑ m ∈ range N, c a m * ∑ n ∈ range M, e a n * K (lof a) m n else 0 := by
  have W (m a n b) : Integrable fun x => χ x * (mono m a x * BI fun y => k ‖y - x‖ * mono n b y) := by
    refine (I (fun x => χ x * mono m a x) (fun x => χ x * mono n b x) (by fun_prop) (by fun_prop)).integral_prod_left.congr (.of_forall fun x => ?_)
    --> x : Space
    --> ⊢ (fun x => ∫ (y : Space), χ (x, y).1 * mono m a (x, y).1 * (χ (x, y).2 * mono n b (x, y).2) * k ‖(x, y).2 - (x, y).1‖) x = … x
    simp only [BI, ← integral_const_mul]; congr 1; ext y; /-> y : Space  ⊢ χ x * mono m a x * (χ y * mono n b y) * k ‖y - x‖ = χ x * (mono m a x * (χ y * (k ‖y - x‖ * mono n b y))) -/ ring
  have E (m a n b) : ∫ x, χ x * (mono m a x * BI fun y => k ‖y - x‖ * mono n b y) = (if a = b then 1 else 0) * K (lof b) m n := by
    rw [← hK, ← II_mul, ← polar (.of_integrable (W m a n b)) 0]
    --> ⊢ … = BI fun x => χ x * (mono m a x * BI fun y => k ‖y - x‖ * mono n b y)
    · simp only [BI, ← mul_assoc, χχ]
    --> ⊢ ∀ (r : ℝ), 0 < r → r ≤ 1 → r ≠ 0 → (r ^ 2 * SI fun ω => χ (r • ω) * (mono m a (r • ω) * BI fun y => k ‖y - r • ω‖ * mono n b y)) = (if a = b then 1 else 0) * (r ^ (m + 2) * Pot k r (lof b) n)
    intro r r0 r1 _
    --> r : ℝ;  r0 : 0 < r;  r1 : r ≤ 1;  a✝ : r ≠ 0
    rw [← Y_on, mul_comm (SI _), ← SI_mul, ← SI_mul]
    --> ⊢ (SI fun x => r ^ 2 * (χ (r • x) * (mono m a (r • x) * BI fun y => k ‖y - r • x‖ * mono n b y))) = SI fun x => r ^ (m + 2) * Pot k r (lof b) n * (Y a x * Y b x)
    refine SI_congr fun ω w => ?_
    --> ω : Space;  w : ‖ω‖ = 1
    --> ⊢ r ^ 2 * (χ (r • ω) * (mono m a (r • ω) * BI fun y => k ‖y - r • ω‖ * mono n b y)) = r ^ (m + 2) * Pot k r (lof b) n * (Y a ω * Y b ω)
    rw [h.pot (by rw [← norm_pos_iff, nsm r0 w]; exact r0)]
    --> ⊢ r ^ 2 * (χ (r • ω) * (mono m a (r • ω) * (Pot k ‖r • ω‖ (lof b) n * Yh b (r • ω)))) = …
    simp only [χ, mono, Yh, nsm r0 w, dsm r0 w, r1, if_true]; /-> ⊢ r ^ 2 * (1 * (r ^ m * Y a ω * (Pot k r (lof b) n * Y b ω))) = … -/ ring
  have G (x) : BI (fun y => k ‖y - x‖ * g y) = ∑ b ∈ range B, ∑ n ∈ range M, e b n * BI fun y => k ‖y - x‖ * mono n b y := by
    have := h.w x; generalize hf : (fun y => k ‖y - x‖) = f at this
    --> hf✝ : ∀ᵐ (x : Space), f✝ x = ∑ a ∈ range A, fn a N (c a) x;  hf : (fun y => k ‖y - x‖) = f
    --> this : Weight f
    simp only [congrFun hf]
    --> ⊢ (BI fun y => f y * g y) = ∑ x ∈ range B, ∑ x_1 ∈ range M, e x x_1 * BI fun y => f y * mono x_1 x y
    rw [BI_ae (g := fun y => f y * ∑ a ∈ range B, fn a M (e a) y) (hg.mono fun y h _ => by rw [h])]
    --> ⊢ (BI fun y => f y * ∑ a ∈ range B, fn a M (e a) y) = …
    simp only [fn_eq, mul_sum, mul_left_comm (f _)]; /-> ⊢ (BI fun y => ∑ x ∈ range B, ∑ x_1 ∈ range M, e x x_1 * (f y * mono x_1 x y)) = … -/ bi
  rw [DD, BI, integral_congr_ae (g := fun x => ∑ p ∈ range A ×ˢ range N ×ˢ range B ×ˢ range M, c p.1 p.2.1 * (e p.2.2.1 p.2.2.2 * (χ x * (mono p.2.1 p.1 x * BI fun y => k ‖y - x‖ * mono p.2.2.2 p.2.2.1 y)))) (hf.mono fun x h => by
    --> x : Space;  h : f x = ∑ a ∈ range A, fn a N (c a) x
    --> ⊢ χ x * (f x * BI fun y => k ‖y - x‖ * g y) = (fun x => ∑ p ∈ range A ×ˢ range N ×ˢ range B ×ˢ range M, c p.1 p.2.1 * (e p.2.2.1 p.2.2.2 * (χ x * (mono p.2.1 p.1 x * BI fun y => k ‖y - x‖ * mono p.2.2.2 p.2.2.1 y)))) x
    simp only [h, G, fn_eq, sum_product, sum_mul]; simp only [mul_sum]; sc; sc; sc; sc; ring), integral_finsetSum _ fun _ _ => ((W _ _ _ _).const_mul _).const_mul _]
  --> ⊢ ∑ i ∈ range A ×ˢ range N ×ˢ range B ×ˢ range M, ∫ (a : Space), c i.1 i.2.1 * (e i.2.2.1 i.2.2.2 * (χ a * (mono i.2.1 i.1 a * BI fun y => k ‖y - a‖ * mono i.2.2.2 i.2.2.1 y))) = …
  simp only [integral_const_mul, E, sum_product]; /-> ⊢ ∑ x ∈ range A, ∑ x_1 ∈ range N, ∑ x_2 ∈ range B, ∑ x_3 ∈ range M, c x x_1 * (e x_2 x_3 * ((if x = x_2 then 1 else 0) * K (lof x_2) x_1 x_3)) = … -/ simp [mul_sum]
lemma II_c01 {f : ℝ → ℝ} (g : ℝ → ℝ) (h : ∀ r, 0 < r → r ≤ 1 → f r = g r) : ∫ r in 0..1, f r = ∫ r in 0..1, g r :=
  intervalIntegral.integral_congr_ae (.of_forall fun r m => by simp at m; /-> m : 0 < r ∧ r ≤ 1  ⊢ f r = g r -/ exact h r m.1 m.2)
lemma K1 (l m n) : ∫ d in 0..1, d ^ (m + 2) * Pot (fun D => D⁻¹) d l n = dbl1 l m n := by
  rw [dbl1, ← (dint_eq ..).2, ← II_mul]; /-> ⊢ … = ∫ (x : ℝ) in 0..1, 4 * π / (2 * ↑l + 1) * (x ^ (m + 2) * wint l 0 n x) -/ exact II_c01 _ fun r a b => by rw [pot1_eq a b, pot1]; /-> r : ℝ;  a : 0 < r;  b : r ≤ 1  ⊢ r ^ (m + 2) * (4 * π / (2 * ↑l + 1) * wint l 0 n r) = 4 * π / (2 * ↑l + 1) * (r ^ (m + 2) * wint l 0 n r) -/ ring
lemma K3 (l m n : ℕ) : ∫ d in 0..1, d ^ (m + 2) * Pot (fun D => D) d l n = 4 * π / (2 * l + 1) * dbl3 l m n := by
  simp only [dbl3, ← (dint_eq _ _ _ _).2, ← intervalIntegral.integral_div]
  --> ⊢ … = 4 * π / (2 * ↑l + 1) * ((∫ (x : ℝ) in 0..1, x ^ (m + 2) * wint (l + 2) 2 n x / (2 * ↑l + 3)) - ∫ (x : ℝ) in 0..1, x ^ (m + 2) * wint l 2 n x / (2 * ↑l - 1))
  rw [← intervalIntegral.integral_sub ((dint_eq ..).1.div_const _) ((dint_eq ..).1.div_const _), ← II_mul]
  --> ⊢ … = ∫ (x : ℝ) in 0..1, 4 * π / (2 * ↑l + 1) * (… - …)
  exact II_c01 _ fun r a b => by rw [pot3_eq a b, pot3]; push_cast; /-> r : ℝ;  a : 0 < r;  b : r ≤ 1  ⊢ r ^ (m + 2) * (4 * π / (2 * ↑l + 1) * (wint (l + 2) 2 n r / (2 * ↑l + 3) - wint l 2 n r / (2 * ↑l - 1))) = 4 * π / (2 * ↑l + 1) * (r ^ (m + 2) * wint (l + 2) 2 n r / (2 * ↑l + 3) - r ^ (m + 2) * wint l 2 n r / (2 * ↑l - 1)) -/ ring
lemma I1 (f g : Space → ℝ) (_ : Rapid f) (_ : Rapid g) : Integrable fun p : Space × Space => f p.1 * g p.2 * ‖p.2 - p.1‖⁻¹ := by simp only [norm_sub_rev (Prod.snd _)]; /-> ⊢ Integrable (fun p => f p.1 * g p.2 * ‖p.1 - p.2‖⁻¹) volume -/ fun_prop
lemma I3 (f g : Space → ℝ) (_ : Rapid f) (_ : Rapid g) : Integrable fun p : Space × Space => f p.1 * g p.2 * ‖p.2 - p.1‖ := by fun_prop
lemma DD_eq (k f g) : DD k f g = ∫ x, ∫ y, χ x * f x * (χ y * g y) * k ‖y - x‖ := by
  simp only [DD, BI, ← integral_const_mul]; congr 1; ext; congr 1; ext; /-> x✝¹ x✝ : Space  ⊢ χ x✝¹ * (f x✝¹ * (χ x✝ * (k ‖x✝ - x✝¹‖ * g x✝))) = χ x✝¹ * f x✝¹ * (χ x✝ * g x✝) * k ‖x✝ - x✝¹‖ -/ ring
end CH
end
end

-- Module Idx
def Idx.Facts : Prop :=
  (((Numerics.«vo» Numerics.«NR») = Numerics.«NV») ∧ (((Numerics.«vo» (28 : ℕ)) = (140 : ℕ)) ∧ (((28 : ℕ) ≤ Numerics.«NR») ∧ ((240 : ℕ) ≤ Numerics.«NV»)))) ∧
  (∀ «i» : ℕ, «i» < Numerics.«NR» → (((Numerics.«lr» «i») < (20 : ℕ)) ∧ (∀ «m» : ℕ, «m» < (((2 : ℕ) * (Numerics.«lr» … (the rest restates the numerics in Lean)
section
noncomputable section
namespace CH
open QM Finset Numerics Real
structure IX : Prop where
  v1 : vo NR = NV
  v2 : vo 28 = 140
  n1 : 28 ≤ NR
  n2 : 240 ≤ NV
  r : ∀ i < NR, lr i < 20 ∧ ∀ m < 2 * lr i + 1, vI (vo i + m) = i ∧ vA (vo i + m) = lr i * lr i + m
  v : ∀ p < NV, vI p < NR ∧ lof (vA p) = lr (vI p)
  a : ∀ p < 140, vI p < 28 ∧ vA p < 49 ∧ ∀ q < 140, p = q ∨ vI p ≠ vI q ∨ vA p ≠ vA q
  l : ∀ i < 28, lr i < 7
  g : psd 280 fun p q => (if p = q then 1 else 0) - (if p % 2 = q % 2 then 1 else 0) * ovl (p / 2) (q / 2)
lemma ixOf (h : Idx.Facts) : IX := by
  obtain ⟨⟨a, b, c, d⟩, e, f, g, h, i⟩ := h
  --> a : vo NR = NV;  b : vo 28 = 140;  c : 28 ≤ NR;  d : 240 ≤ NV
  --> e : ∀ i < NR, lr i < 20 ∧ ∀ m < 2 * lr i + 1, vI (vo i + m) = i ∧ vA (vo i + m) = lr i * lr i + m
  --> f : ∀ p < NV, vI p < NR ∧ lof (vA p) = lr (vI p)
  --> g : ∀ p < 140, vI p < 28 ∧ vA p < 49 ∧ ∀ q < 140, p = q ∨ vI p ≠ vI q ∨ vA p ≠ vA q
  --> h : ∀ i < 28, lr i < 7
  --> i : (psd 280 fun p q => (if p = q then 1 else 0) - (if p % 2 = q % 2 then 1 else 0) * ovl (p / 2) (q / 2)) ∧ True
  exact ⟨a, b, c, d, e, f, g, h, by simpa only [Nat.cast_one, Nat.cast_zero] using i.1⟩
lemma IX.sum (h : IX) {K} (k : K ≤ NR) (F : ℕ → ℕ → ℝ) : ∑ p ∈ range (vo K), F (vI p) (vA p) = ∑ i ∈ range K, ∑ m ∈ range (2 * lr i + 1), F i (lr i * lr i + m) := by
  induction K with
  --> k : 0 ≤ NR
  --> ⊢ ∑ p ∈ range (vo 0), F (vI p) (vA p) = ∑ i ∈ range 0, ∑ m ∈ range (2 * lr i + 1), F i (lr i * lr i + m)
  | zero => simp [vo]
  | succ K ih =>
    --> ih : K ≤ NR → ∑ p ∈ range (vo K), F (vI p) (vA p) = ∑ i ∈ range K, ∑ m ∈ range (2 * lr i + 1), F i (lr i * lr i + m)
    --> k : K + 1 ≤ NR  ⊢ ∑ p ∈ range (vo (K + 1)), F (vI p) (vA p) = ∑ i ∈ range (K + 1), …
    rw [sum_range_succ _ K, ← ih (by omega), show vo (K + 1) = vo K + (2 * lr K + 1) from sum_range_succ _ _, sum_range_add]
    --> ⊢ ∑ x ∈ range (vo K), F (vI x) (vA x) + ∑ x ∈ range (2 * lr K + 1), F (vI (vo K + x)) (vA (vo K + x)) = ∑ p ∈ range (vo K), F (vI p) (vA p) + ∑ m ∈ range (2 * lr K + 1), F K (lr K * lr K + m)
    congr 1; /-> ⊢ ∑ x ∈ range (2 * lr K + 1), F (vI (vo K + x)) (vA (vo K + x)) = ∑ m ∈ range (2 * lr K + 1), F K (lr K * lr K + m) -/ exact sumc fun m hm => by obtain ⟨a, b⟩ := (h.r K k).2 m hm; /-> m : ℕ;  hm : m < 2 * lr K + 1;  a : vI (vo K + m) = K;  b : vA (vo K + m) = lr K * lr K + m  ⊢ F (vI (vo K + m)) (vA (vo K + m)) = F K (lr K * lr K + m) -/ rw [a, b]
def ff (p : ℕ) := fn (vA p) 28 (cf (vI p))
@[fun_prop] lemma ff_s (p) : Slow (ff p) := fn_s _ _ _
def orb (p : ℕ) (x : Space) := χ x * ff p x
@[fun_prop] lemma orb_r (p) : Rapid (orb p) := by unfold orb; /-> ⊢ Rapid fun x => χ x * ff p x -/ fun_prop
lemma ovl_eq (p q) : BI (fun x => ff p x * ff q x) = ovl p q := by
  rw [ff, ff, ov_f, ovl, rov]
lemma ff_mul {p q L} (h : lof (vA p) + lof (vA q) < L) : ∀ᵐ x, ff p x * ff q x = ∑ c ∈ range (L * L), fn c 56 (fun n => Gn (vA p) (vA q) c * cprod (vI p) (vI q) n) x := by
  filter_upwards [YYh h] with x e
  --> x : Space;  e : Yh (vA p) x * Yh (vA q) x = ∑ c ∈ range (L * L), Gn (vA p) (vA q) c * Yh c x
  have : pv 28 (cf (vI p)) ‖x‖ * pv 28 (cf (vI q)) ‖x‖ = pv 56 (cprod (vI p) (vI q)) ‖x‖ := pv_mul ..
  simp only [ff, fn]; rw [mul_mul_mul_comm, e, this, mul_sum]; sc; simp only [pv, sum_mul]; sc; /-> x✝² : x✝³ ∈ range (L * L);  x✝ : x✝¹ ∈ range 56  ⊢ cprod (vI p) (vI q) x✝¹ * ‖x‖ ^ x✝¹ * (Gn (vA p) (vA q) x✝³ * Yh x✝³ x) = Gn (vA p) (vA q) x✝³ * cprod (vI p) (vI q) x✝¹ * ‖x‖ ^ x✝¹ * Yh x✝³ x -/ ring
macro "rs" : tactic => `(tactic| (simp -failIfUnchanged only [Finset.mul_sum, Finset.sum_mul, ← Finset.sum_add_distrib, ← Finset.sum_sub_distrib, Finset.sum_div, ← Finset.sum_neg_distrib]; (repeat (with_reducible_and_instances sc)); try ring1))
lemma sw {n m : ℕ} (f : ℕ → ℕ → ℝ) : ∑ i ∈ range n, ∑ j ∈ range m, f i j = ∑ j ∈ range m, ∑ i ∈ range n, f i j := sum_comm
lemma sw2 {n m k : ℕ} (f : ℕ → ℕ → ℕ → ℝ) : ∑ i ∈ range n, ∑ j ∈ range m, ∑ l ∈ range k, f i j l = ∑ j ∈ range m, ∑ l ∈ range k, ∑ i ∈ range n, f i j l := by
  rw [sum_comm]; sc; exact sum_comm
lemma sw22 {n m k o : ℕ} (f : ℕ → ℕ → ℕ → ℕ → ℝ) : ∑ i ∈ range n, ∑ j ∈ range m, ∑ l ∈ range k, ∑ p ∈ range o, f i j l p = ∑ l ∈ range k, ∑ p ∈ range o, ∑ i ∈ range n, ∑ j ∈ range m, f i j l p := by
  rw [← sw2 (n := n) (m := k) (k := o)]; sc; exact sw2 _
end CH
end
end

-- Module Chan
def Chan.Facts : Prop :=
  (∀ «g» : ℕ, «g» < Numerics.«GN» → (((0 : ℝ) < (Numerics.«gpar» «g» (3 : ℕ))) ∧ (∀ «l» : ℕ, «l» < (21 : ℕ) → (((0 : ℝ) ≤ (((1 : ℝ) - (Numerics.«gEta» «g»)) - (Numerics.«gTh» «g» «l»))) ∧ (((((Numerics.«gNu» «g») + (Numerics.«gLa» «g»)) + (((Numerics.«gTh» «g» «l») * … (the rest restates the numerics in Lean)
section
noncomputable section
namespace CH
open QM Finset Numerics Real
def lin (n : ℕ) (v y : ℕ → ℝ) := ∑ k ∈ range n, v k * y k
section
variable {n m : ℕ} {v w y : ℕ → ℝ}
lemma lin_add : lin n (fun k => v k + w k) y = lin n v y + lin n w y := by unfold lin; rs
lemma lin_sub : lin n (fun k => v k - w k) y = lin n v y - lin n w y := by unfold lin; rs
lemma lin_mul (c) : lin n (fun k => c * v k) y = c * lin n v y := by unfold lin; rs
lemma lin_sum (A : ℕ → ℕ → ℝ) : lin n (fun k => ∑ i ∈ range m, A i k) y = ∑ i ∈ range m, lin n (A i) y := by simp only [lin, sum_mul]; exact sum_comm
lemma lin_kd (h : m < n) : lin n (fun k => kde m k) y = y m := by simp [lin, kde, h]
lemma lin_cp (A : ℕ → ℕ → ℝ) (h : ∀ i < m, lin n (A i) y = w i) : lin n (fun k => ∑ i ∈ range m, v i * A i k) y = lin m v w := by
  rw [lin_sum]; /-> ⊢ ∑ i ∈ range m, lin n (fun k => v i * A i k) y = lin m v w -/ exact sumc fun i hi => by rw [lin_mul, h i hi]
lemma quad_bl (A B : ℕ → ℕ → ℝ) : quad n (fun i j => ∑ k ∈ range m, A k i * B k j) y = ∑ k ∈ range m, lin n (A k) y * lin n (B k) y := by
  simp only [quad, lin, sum_mul_sum]; rw [sw2 (n := m)]; /-> ⊢ ∑ x ∈ range n, ∑ x_1 ∈ range n, (y x * ∑ k ∈ range m, A k x * B k x_1) * y x_1 = ∑ j ∈ range n, ∑ l ∈ range n, ∑ i ∈ range m, A i j * y j * (B i l * y l) -/ rs
end
def yv (R : ℝ → ℝ) (k : ℕ) := if k = 36 then R 1 else mom R (k + 1)
def Qb (l : ℕ) (a z v : ℝ) (R S : ℝ → ℝ) := ∫ r in 0..1, a * ((r ^ 2 * (deriv R r * deriv S r) + l * (l + 1) * (R r * S r)) / 2) - (z * r + v * r ^ 2) * (R r * S r)
section
variable {l N : ℕ} {a z v : ℝ} {R S : ℝ → ℝ} {c : ℕ → ℝ}
lemma smd (h : Sm R) : Continuous R ∧ Continuous (deriv R) ∧ ∀ r, HasDerivAt R (deriv R r) r :=
  ⟨h.continuous, h.continuous_deriv (by simp), fun r => (h.differentiable (by simp) r).hasDerivAt⟩
lemma Qb_eq (h : Sm R) : Qb l a z v (pv N c) R = a * Tk l (pv N c) R - ∑ n ∈ range N, c n * (z * mom R (n + 1) + v * mom R (n + 2)) := by
  obtain ⟨_, _, _⟩ := smd h; obtain ⟨_, _, _⟩ := smd (pv_sm N c)
  --> left✝³ : Continuous R;  left✝² : Continuous (deriv R)
  --> right✝¹ : ∀ (r : ℝ), HasDerivAt R (deriv R r) r;  left✝¹ : Continuous (pv N c)
  --> left✝ : Continuous (deriv (pv N c));  right✝ : ∀ (r : ℝ), HasDerivAt (pv N c) (deriv (pv N c) r) r
  rw [Qb, II_sub (by fun_prop) (by fun_prop), II_mul]; congr 1
  --> ⊢ ∫ (x : ℝ) in 0..1, (z * x + v * x ^ 2) * (pv N c x * R x) = …
  rw [II_eq (fun r => ∑ n ∈ range N, c n * (z * (r ^ (n + 1) * R r) + v * (r ^ (n + 2) * R r))) fun r => by unfold pv; rs]; ii; /-> ⊢ ∑ x ∈ range N, c x * ((z * ∫ (x_1 : ℝ) in 0..1, x_1 ^ (x + 1) * R x_1) + v * ∫ (x_1 : ℝ) in 0..1, x_1 ^ (x + 2) * R x_1) = … -/ rfl
lemma Qb_pv (h : Sm R) (n : N ≤ 35) (o : l = 0 ∨ c 0 = 0) : Qb l a z v (pv N c) R = ∑ n ∈ range N, c n * lin 37 (qf l a z v n) (yv R) := by
  rw [Qb_eq h, Tk_pv _ _ _ h, mul_sum, ← sum_sub_distrib]; refine sumc fun n hn => ?_
  --> n : ℕ;  hn : n < N
  --> ⊢ a * (c n * (↑n * R 1 + (↑l * (↑l + 1) - ↑n * (↑n + 1)) * mom R n) / 2) - c n * (z * mom R (n + 1) + v * mom R (n + 2)) = c n * lin 37 (qf l a z v n) (yv R)
  unfold qf; simp (disch := omega) only [lin_add, lin_sub, lin_mul, lin_kd, yv, if_neg, if_true]
  --> ⊢ … = c n * (a * ↑n / 2 * R 1 + a * (↑l * (↑l + 1) - ↑n * (↑n + 1)) / 2 * mom R (n - 1 + 1) - z * mom R (n + 1) - v * mom R (n + 1 + 1))
  rcases n with _ | n
  --> n : N ≤ 35;  hn : 0 < N
  --> ⊢ a * (c 0 * (↑0 * R 1 + (↑l * (↑l + 1) - ↑0 * (↑0 + 1)) * mom R 0) / 2) - c 0 * (z * mom R (0 + 1) + v * mom R (0 + 2)) = c 0 * (a * ↑0 / 2 * R 1 + a * (↑l * (↑l + 1) - ↑0 * (↑0 + 1)) / 2 * mom R (0 - 1 + 1) - z * mom R (0 + 1) - v * mom R (0 + 1 + 1))
  · rcases o with o | o <;> simp [o]; /-> o : l = 0  ⊢ -(c 0 * (z * mom R 1 + v * mom R 2)) = c 0 * (-(z * mom R 1) - v * mom R 2) -/ ring
  --> hn : n + 1 < N
  --> ⊢ a * (c (n + 1) * (↑(n + 1) * R 1 + (↑l * (↑l + 1) - ↑(n + 1) * (↑(n + 1) + 1)) * mom R (n + 1)) / 2) - c (n + 1) * (z * mom R (n + 1 + 1) + v * mom R (n + 1 + 2)) = c (n + 1) * (a * ↑(n + 1) / 2 * R 1 + a * (↑l * (↑l + 1) - ↑(n + 1) * (↑(n + 1) + 1)) / 2 * mom R (n + 1 - 1 + 1) - z * mom R (n + 1 + 1) - v * mom R (n + 1 + 1 + 1))
  · simp only [Nat.add_sub_cancel]; /-> ⊢ … = c (n + 1) * (a * ↑(n + 1) / 2 * R 1 + … * mom R (n + 1) - z * mom R (n + 1 + 1) - v * mom R (n + 1 + 1 + 1)) -/ ring
lemma yv_pv (k) : yv (pv N c) k = lin N (fun n => ym n k) c := by
  unfold yv ym lin; split_ifs; simp [pv]; rw [mom_pv]; push_cast; /-> h✝ : ¬k = 36  ⊢ ∑ x ∈ range N, c x / (↑x + (↑k + 1) + 1) = ∑ x ∈ range N, 1 / (↑x + ↑k + 2) * c x -/ rs
lemma Qb_two (h : Sm R) (n : N ≤ 35) (K : ℕ → ℕ → ℝ) (e : ∀ n, lin 37 (K n) (yv R) = c n) (o : l = 0 ∨ c 0 = 0) :
    2 * Qb l a z v (pv N c) R - Qb l a z v (pv N c) (pv N c) = ∑ n ∈ range N, lin 37 (K n) (yv R) * lin 37 (fun j => ∑ k ∈ range 37, qf l a z v n k * (2 * kde k j - ∑ m ∈ range N, ym m k * K m j)) (yv R) := by
  rw [Qb_pv h n o, Qb_pv (pv_sm _ _) n o, mul_sum, ← sum_sub_distrib]; sc
  --> x✝ : x✝¹ ∈ range N
  --> ⊢ 2 * (c x✝¹ * lin 37 (qf l a z v x✝¹) (yv R)) - c x✝¹ * lin 37 (qf l a z v x✝¹) (yv (pv N c)) = lin 37 (K x✝¹) (yv R) * lin 37 (fun j => ∑ k ∈ range 37, qf l a z v x✝¹ k * …) (yv R)
  rw [e, lin_cp (w := fun k => 2 * yv R k - yv (pv N c) k)]; unfold lin; /-> ⊢ 2 * (c x✝¹ * ∑ k ∈ range 37, qf l a z v x✝¹ k * yv R k) - c x✝¹ * ∑ k ∈ range 37, qf l a z v x✝¹ k * yv (pv N c) k = c x✝¹ * ∑ k ∈ range 37, qf l a z v x✝¹ k * (fun k => 2 * yv R k - yv (pv N c) k) k -/ rs
  --> ⊢ ∀ i < 37, lin 37 (fun j => 2 * kde i j - ∑ m ∈ range N, ym m i * K m j) (yv R) = 2 * yv R i - yv (pv N c) i
  intro k hk; /-> k : ℕ;  hk : k < 37  ⊢ lin 37 (fun j => 2 * kde k j - ∑ m ∈ range N, ym m k * K m j) (yv R) = 2 * yv R k - yv (pv N c) k -/ rw [lin_sub, lin_mul, lin_kd hk, lin_cp _ fun i _ => e i, yv_pv]
lemma Qb_split (h : Sm R) (k : Sm S) : Qb l a z v R R = 2 * Qb l a z v S R - Qb l a z v S S + Qb l a z v (fun r => R r - S r) (fun r => R r - S r) := by
  obtain ⟨_, _, d⟩ := smd h; obtain ⟨_, _, e⟩ := smd k
  --> left✝³ : Continuous R;  left✝² : Continuous (deriv R);  d : ∀ (r : ℝ), HasDerivAt R (deriv R r) r
  --> left✝¹ : Continuous S;  left✝ : Continuous (deriv S);  e : ∀ (r : ℝ), HasDerivAt S (deriv S r) r
  simp only [Qb, fun r => ((d r).fun_sub (e r)).deriv]
  rw [← II_mul, ← II_sub (by fun_prop) (by fun_prop), ← II_add (by fun_prop) (by fun_prop)]; exact II_eq _ fun _ => by ring
lemma legc_z {n k} (h : n < k) : legc n k = 0 := by rw [legc]; /-> ⊢ (if n < k then 0 else if n = 0 then 1 else ((2 * ↑n - 1) * ((2 * if k = 0 then 0 else legc (n - 1) (k - 1)) - legc (n - 1) k) - (↑n - 1) * legc (n - 2) k) / ↑n) = 0 -/ simp [h]
lemma leg_eq (n : ℕ) (x : ℝ) : ∀ N > n, Box.P n (2 * x - 1) = ∑ k ∈ range N, legc n k * x ^ k := by
  induction n using Nat.strong_induction_on with | _ n ih => ?_
  --> ih : ∀ m < n, ∀ N > m, Box.P m (2 * x - 1) = ∑ k ∈ range N, legc m k * x ^ k
  intro N hN; rw [sumz (n := n + 1) hN fun i _ h => by rw [legc_z h]; /-> N : ℕ;  hN : N > n;  i : ℕ;  x✝ : i < N;  h : n + 1 ≤ i  ⊢ 0 * x ^ i = 0 -/ simp]
  --> N : ℕ;  hN : N > n  ⊢ Box.P n (2 * x - 1) = ∑ i ∈ range (n + 1), legc n i * x ^ i
  rcases n with _ | n; /-> ih : ∀ m < 0, ∀ N > m, Box.P m (2 * x - 1) = ∑ k ∈ range N, legc m k * x ^ k;  hN : N > 0  ⊢ Box.P 0 (2 * x - 1) = ∑ i ∈ range (0 + 1), legc 0 i * x ^ i -/ simp [Box.P, legc]
  --> ih : ∀ m < n + 1, ∀ N > m, Box.P m (2 * x - 1) = ∑ k ∈ range N, legc m k * x ^ k;  hN : N > n + 1
  --> ⊢ Box.P (n + 1) (2 * x - 1) = ∑ i ∈ range (n + 1 + 1), legc (n + 1) i * x ^ i
  rw [sumc (g := fun k => ((2 * n + 1) * (2 * x * (if k = 0 then 0 else legc n (k - 1) * x ^ (k - 1)) - legc n k * x ^ k) - n * (legc (n - 1) k * x ^ k)) / (n + 1))]
  --> ⊢ Box.P (n + 1) (2 * x - 1) = ∑ i ∈ range (n + 1 + 1), ((2 * ↑n + 1) * ((2 * x * if i = 0 then 0 else legc n (i - 1) * x ^ (i - 1)) - legc n i * x ^ i) - ↑n * (legc (n - 1) i * x ^ i)) / (↑n + 1)
  · simp only [← sum_div, sum_sub_distrib, ← mul_sum]
    --> ⊢ Box.P (n + 1) (2 * x - 1) = ((2 * ↑n + 1) * ((2 * x * ∑ i ∈ range (n + 1 + 1), …) - ∑ x_1 ∈ range (n + 1 + 1), legc n x_1 * x ^ x_1) - ↑n * ∑ i ∈ range (n + 1 + 1), legc (n - 1) i * x ^ i) / (↑n + 1)
    rw [← ih n (by omega) _ (by omega), ← ih (n - 1) (by omega) _ (by omega), sum_range_succ']
    --> ⊢ Box.P (n + 1) (2 * x - 1) = ((2 * ↑n + 1) * (2 * x * ((∑ k ∈ range (n + 1), if k + 1 = 0 then 0 else legc n (k + 1 - 1) * x ^ (k + 1 - 1)) + if 0 = 0 then 0 else legc n (0 - 1) * x ^ (0 - 1)) - Box.P n (2 * x - 1)) - ↑n * Box.P (n - 1) (2 * x - 1)) / (↑n + 1)
    simp only [Nat.succ_ne_zero, if_false, if_true, Nat.add_sub_cancel]; rw [← ih n (by omega) _ (by omega), Box.P]; /-> ⊢ ((2 * ↑n + 1) * (2 * x - 1) * Box.P n (2 * x - 1) - ↑n * Box.P (n - 1) (2 * x - 1)) / (↑n + 1) = ((2 * ↑n + 1) * (2 * x * (Box.P n (2 * x - 1) + 0) - Box.P n (2 * x - 1)) - ↑n * Box.P (n - 1) (2 * x - 1)) / (↑n + 1) -/ ring
  --> ⊢ ∀ i < n + 1 + 1, legc (n + 1) i * x ^ i = ((2 * ↑n + 1) * ((2 * x * if i = 0 then 0 else legc n (i - 1) * x ^ (i - 1)) - legc n i * x ^ i) - ↑n * (legc (n - 1) i * x ^ i)) / (↑n + 1)
  intro k hk; rw [legc, if_neg (by omega)]; /-> k : ℕ;  hk : k < n + 1 + 1  ⊢ (if n + 1 = 0 then 1 else ((2 * ↑(n + 1) - 1) * ((2 * if k = 0 then 0 else legc (n + 1 - 1) (k - 1)) - legc (n + 1 - 1) k) - (↑(n + 1) - 1) * legc (n + 1 - 2) k) / ↑(n + 1)) * x ^ k = ((2 * ↑n + 1) * ((2 * x * if k = 0 then 0 else legc n (k - 1) * x ^ (k - 1)) - legc n k * x ^ k) - ↑n * (legc (n - 1) k * x ^ k)) / (↑n + 1) -/ cases k <;> simp <;> ring
lemma crude (h : Sm R) {θ b : ℝ} (t0 : 0 ≤ θ) (t1 : 0 ≤ a - θ) (ez : z = θ * b * (l + 1)) (top : v + θ * b ^ 2 / 2 ≤ (a - θ) * 2664) :
    ∑ n ∈ range 37, (if n = 36 then -(a - θ) / 2 - θ * (b - l) / 2 else (a - θ) * 2 * n * (n + 1) - v - θ * b ^ 2 / 2) * lin 37 (legm n) (yv R) ^ 2 ≤ Qb l a z v R R := by
  obtain ⟨_, _, d⟩ := smd h
  --> left✝¹ : Continuous R;  left✝ : Continuous (deriv R);  d : ∀ (r : ℝ), HasDerivAt R (deriv R r) r
  have E := expands_legendre_interval zero_lt_one (f := fun r => r * R r) (contDiff_id.mul (h.of_le (by simp)))
  --> E : Expanded (fun n => ↑n * (↑n + 1) * (2 / (1 - 0)) ^ 2) (fun n => ∫ (x : ℝ) in Set.Ico 0 1, legendreMode 0 1 n x * (x * R x)) (∫ (x : ℝ) in Set.Ico 0 1, (x * R x) ^ 2) (∫ (x : ℝ) in Set.Ico 0 1, (1 - ((2 * x - 0 - 1) / (1 - 0)) ^ 2) * deriv (fun r => r * R r) x ^ 2)
  simp only [integral_Ico_eq_integral_Ioc, ← intervalIntegral.integral_of_le zero_le_one, fun r => ((hasDerivAt_id' r).fun_mul (d r)).deriv] at E
  --> E : Expanded … (fun n => ∫ (x : ℝ) in 0..1, legendreMode 0 1 n x * (x * R x)) (∫ (x : ℝ) in 0..1, (x * R x) ^ 2) (∫ (x : ℝ) in 0..1, … * (1 * R x + x * deriv R x) ^ 2)
  have m (n) (hn : n < 36) : ∫ x in 0..1, legendreMode 0 1 n x * (x * R x) = lin 37 (legm n) (yv R) := by
    rw [II_eq (fun x => ∑ k ∈ range 36, legm n k * (x ^ (k + 1) * R x)) fun x => by simp only [legendreMode, sub_zero, div_one, sqrt_one, leg_eq n x 36 hn, legm, if_neg hn.ne]; /-> x : ℝ  ⊢ (√(2 * ↑n + 1) * ∑ k ∈ range 36, legc n k * x ^ k) * (x * R x) = ∑ x_1 ∈ range 36, √(2 * ↑n + 1) * legc n x_1 * (x ^ (x_1 + 1) * R x) -/ rs]
    --> ⊢ ∫ (x : ℝ) in 0..1, ∑ k ∈ range 36, legm n k * (x ^ (k + 1) * R x) = lin 37 (legm n) (yv R)
    ii; rw [lin, sumz (n := 36) (m := 37) (by omega) fun i _ h => by simp [legm, hn.ne, legc_z (hn.trans_le h)]]
    --> ⊢ ∑ x ∈ range 36, legm n x * ∫ (x_1 : ℝ) in 0..1, x_1 ^ (x + 1) * R x_1 = ∑ i ∈ range 36, legm n i * yv R i
    exact sumc fun k hk => by rw [yv, if_neg hk.ne]; /-> k : ℕ;  hk : k < 36  ⊢ legm n k * ∫ (x : ℝ) in 0..1, x ^ (k + 1) * R x = legm n k * mom R (k + 1) -/ rfl
  have e1 := E.le (E := 5328) (range 36) fun n hn => by have : (36:ℝ) ≤ n := (by simpa using hn); norm_num; /-> n : ℕ;  hn : n ∉ range 36  ⊢ 5328 ≤ ↑n * (↑n + 1) * 4 -/ nlinarith
  --> e1 : (5328 * ∫ (x : ℝ) in 0..1, (x * R x) ^ 2) - ∑ m ∈ range 36, (5328 - ↑m * (↑m + 1) * (2 / (1 - 0)) ^ 2) * (∫ (x : ℝ) in 0..1, legendreMode 0 1 m x * (x * R x)) ^ 2 ≤ ∫ (x : ℝ) in 0..1, (1 - ((2 * x - 0 - 1) / (1 - 0)) ^ 2) * (1 * R x + x * deriv R x) ^ 2
  have e2 := sum_le_hasSum (range 36) (fun _ _ => sq_nonneg _) E.norm
  --> e2 : ∑ i ∈ range 36, (∫ (x : ℝ) in 0..1, legendreMode 0 1 i x * (x * R x)) ^ 2 ≤ ∫ (x : ℝ) in 0..1, (x * R x) ^ 2
  have e3 := II_ftc (a := 0) (b := 1) (fun r => ((((hasDerivAt_id' r).const_mul ((a - θ - θ * l) / 2)).fun_add (((hasDerivAt_id' r).fun_mul (hasDerivAt_id' r)).const_mul (θ * b / 2))).fun_mul ((d r).fun_mul (d r)))) (by fun_prop)
  --> e3 : ∫ (x : ℝ) in 0..1, ((a - θ - θ * ↑l) / 2 * 1 + θ * b / 2 * (1 * x + x * 1)) * (R x * R x) + ((a - θ - θ * ↑l) / 2 * x + θ * b / 2 * (x * x)) * (deriv R x * R x + R x * deriv R x) = ((a - θ - θ * ↑l) / 2 * 1 + θ * b / 2 * (1 * 1)) * (R 1 * R 1) - ((a - θ - θ * ↑l) / 2 * 0 + θ * b / 2 * (0 * 0)) * (R 0 * R 0)
  have e4 : (a - θ) / 2 * (∫ x in 0..1, (1 - ((2 * x - 0 - 1) / (1 - 0)) ^ 2) * (1 * R x + x * deriv R x) ^ 2) - (v + θ * b ^ 2 / 2) * (∫ x in 0..1, (x * R x) ^ 2) ≤ Qb l a z v R R + _ := le_of_le_of_eq (by
    --> ⊢ ((a - θ) / 2 * ∫ (x : ℝ) in 0..1, (1 - ((2 * x - 0 - 1) / (1 - 0)) ^ 2) * (1 * R x + x * deriv R x) ^ 2) - (v + θ * b ^ 2 / 2) * ∫ (x : ℝ) in 0..1, (x * R x) ^ 2 ≤ Qb l a z v R R + ∫ (x : ℝ) in 0..1, ((a - θ - θ * ↑l) / 2 * 1 + θ * b / 2 * (1 * x + x * 1)) * (R x * R x) + ((a - θ - θ * ↑l) / 2 * x + θ * b / 2 * (x * x)) * (deriv R x * R x + R x * deriv R x)
    rw [Qb, ← II_mul, ← II_mul, ← II_sub (by fun_prop) (by fun_prop), ← II_add (by fun_prop) (by fun_prop)]
    --> ⊢ ∫ (x : ℝ) in 0..1, (a - θ) / 2 * (… * (1 * R x + x * deriv R x) ^ 2) - (v + θ * b ^ 2 / 2) * (x * R x) ^ 2 ≤ ∫ (x : ℝ) in 0..1, a * ((x ^ 2 * (deriv R x * deriv R x) + ↑l * (↑l + 1) * (R x * R x)) / 2) - (z * x + v * x ^ 2) * (R x * R x) + (… + …)
    refine intervalIntegral.integral_mono zero_le_one (Continuous.intervalIntegrable (by fun_prop) ..) (Continuous.intervalIntegrable (by fun_prop) ..) fun r => ?_
    --> r : ℝ
    --> ⊢ (a - θ) / 2 * ((1 - ((2 * r - 0 - 1) / (1 - 0)) ^ 2) * (1 * R r + r * deriv R r) ^ 2) - (v + θ * b ^ 2 / 2) * (r * R r) ^ 2 ≤ a * ((r ^ 2 * (deriv R r * deriv R r) + ↑l * (↑l + 1) * (R r * R r)) / 2) - (z * r + v * r ^ 2) * (R r * R r) + (((a - θ - θ * ↑l) / 2 * 1 + θ * b / 2 * (1 * r + r * 1)) * (R r * R r) + ((a - θ - θ * ↑l) / 2 * r + θ * b / 2 * (r * r)) * (deriv R r * R r + R r * deriv R r))
    have : 0 ≤ θ * (r * deriv R r - l * R r + b * r * R r) ^ 2 + (a - θ) * (((2 * r - 1) * (R r + r * deriv R r)) ^ 2 + l * (l + 1) * R r ^ 2) := by positivity
    subst ez; simp only; linear_combination this / 2) (congrArg (Qb l a z v R R + ·) e3)
  --> e4 : ((a - θ) / 2 * ∫ (x : ℝ) in 0..1, (1 - ((2 * x - 0 - 1) / (1 - 0)) ^ 2) * (1 * R x + x * deriv R x) ^ 2) - (v + θ * b ^ 2 / 2) * ∫ (x : ℝ) in 0..1, (x * R x) ^ 2 ≤ Qb l a z v R R + (((a - θ - θ * ↑l) / 2 * 1 + θ * b / 2 * (1 * 1)) * (R 1 * R 1) - ((a - θ - θ * ↑l) / 2 * 0 + θ * b / 2 * (0 * 0)) * (R 0 * R 0))
  rw [sum_range_succ, if_pos rfl, show lin 37 (legm 36) (yv R) = R 1 by rw [lin, sum_eq_single_of_mem 36 (by simp) fun k _ n => by simp [legm, n]]; simp [legm, yv], sumc (g := fun n => ((a - θ) * 2664 - (v + θ * b ^ 2 / 2)) * (∫ x in 0..1, legendreMode 0 1 n x * (x * R x)) ^ 2 - (a - θ) / 2 * ((5328 - n * (n + 1) * (2 / (1 - 0)) ^ 2) * (∫ x in 0..1, legendreMode 0 1 n x * (x * R x)) ^ 2)) fun n hn => by rw [if_neg hn.ne, m n hn]; ring, sum_sub_distrib, ← mul_sum, ← mul_sum]
  --> ⊢ ((a - θ) * 2664 - (v + θ * b ^ 2 / 2)) * ∑ i ∈ range 36, (∫ (x : ℝ) in 0..1, legendreMode 0 1 i x * (x * R x)) ^ 2 - (a - θ) / 2 * ∑ i ∈ range 36, (5328 - ↑i * (↑i + 1) * (2 / (1 - 0)) ^ 2) * (∫ (x : ℝ) in 0..1, legendreMode 0 1 i x * (x * R x)) ^ 2 + (-(a - θ) / 2 - θ * (b - ↑l) / 2) * R 1 ^ 2 ≤ Qb l a z v R R
  linarith only [e4, mul_le_mul_of_nonneg_left e1 t1, mul_le_mul_of_nonneg_left e2 (sub_nonneg.2 top)]
def zz (R : ℝ → ℝ) (i : ℕ) := lin 37 (zf i) (yv R)
def cp (l : ℕ) (R : ℝ → ℝ) (n : ℕ) := lin NR (fun i => if lr i = l then cf i n else 0) (zz R)
lemma cp0 (l R) : l = 0 ∨ cp l R 0 = 0 := or_iff_not_imp_left.2 fun h => by
  --> ⊢ cp l R 0 = 0
  unfold cp lin; refine sum_eq_zero fun i _ => ?_
  --> i : ℕ;  x✝ : i ∈ range NR  ⊢ (fun i => if lr i = l then cf i 0 else 0) i * zz R i = 0
  beta_reduce; split_ifs with e; rw [cf, if_pos (by omega)]; /-> e : lr i = l  ⊢ 0 * zz R i = 0 -/ all_goals simp
lemma chan (F : Chan.Facts) {g} (hg : g < GN) (hl : l < 21) (h : Sm R) : ∑ i ∈ range NR, (if lr i = l then zz R i * ∑ j ∈ range NR, if lr j = l then adata g i j * zz R j else 0 else 0) ≤
    Qb l (1 - gEta g) (6 * gS g) (gNu g + gLa g) R R + (2 * Qb l (gEta g) 0 (-gLa g) (pv 28 (cp l R)) R - Qb l (gEta g) 0 (-gLa g) (pv 28 (cp l R)) (pv 28 (cp l R))) := by
  obtain ⟨t0, f⟩ := F.1 g hg; obtain ⟨t1, t2, P⟩ := f l hl
  --> t0 : 0 < gpar g 3
  --> f : ∀ l < 21, 0 ≤ 1 - gEta g - gTh g l ∧ gNu g + gLa g + gTh g l * gAa g ^ 2 / 2 ≤ (1 - gEta g - gTh g l) * 2664 ∧ psd 37 fun i j => ∑ n ∈ range 35, kcf g l n i * kq g l n j + ∑ n ∈ range 28, pcf l n i * pq g l n j + ∑ n ∈ range 37, kle g l n i * (crd g l n * kle g l n j) - ∑ n ∈ range NR, zf n i * az g l n j
  --> t1 : 0 ≤ 1 - gEta g - gTh g l
  --> t2 : gNu g + gLa g + gTh g l * gAa g ^ 2 / 2 ≤ (1 - gEta g - gTh g l) * 2664
  --> P : psd 37 fun i j => ∑ n ∈ range 35, kcf g l n i * kq g l n j + ∑ n ∈ range 28, pcf l n i * pq g l n j + ∑ n ∈ range 37, kle g l n i * (crd g l n * kle g l n j) - ∑ n ∈ range NR, zf n i * az g l n j
  have P : 0 ≤ quad 37 _ (yv R) := P (yv R)
  --> P : 0 ≤ quad 37 (fun i j => …) (yv R)
  simp only [quad_add, quad_sub, quad_bl, sub_nonneg] at P
  --> P : ∑ k ∈ range NR, lin 37 (zf k) (yv R) * lin 37 (az g l k) (yv R) ≤ ∑ k ∈ range 35, lin 37 (kcf g l k) (yv R) * lin 37 (kq g l k) (yv R) + ∑ k ∈ range 28, lin 37 (pcf l k) (yv R) * lin 37 (pq g l k) (yv R) + ∑ k ∈ range 37, lin 37 (kle g l k) (yv R) * lin 37 (fun j => crd g l k * kle g l k j) (yv R)
  set c := fun n => lin 37 (kcf g l n) (yv R)
  rw [Qb_split h (pv_sm 35 c), Qb_two h le_rfl (kcf g l) (c := c) (fun _ => rfl) (or_iff_not_imp_left.2 fun h => by simp [c, lin, kcf, h]), Qb_two h (by omega) (pcf l) (c := cp l R) (fun n => lin_cp _ fun _ _ => rfl) (cp0 _ _), add_right_comm]
  refine le_trans (le_of_eq (sumc fun i _ => ?_)) (P.trans (add_le_add le_rfl (le_trans (le_of_eq (sumc fun n _ => ?_)) (crude (h.sub (pv_sm _ _)) (θ := gTh g l) (b := gAa g) (by unfold gTh; positivity) t1 (by unfold gTh gAa; field) t2))))
  --> i : ℕ;  x✝ : i < NR  ⊢ (if lr i = l then … else 0) = lin 37 (zf i) (yv R) * lin 37 (az g l i) (yv R)
  · unfold az; split_ifs; rw [lin_cp (w := zz R) _ fun _ _ => rfl]; simp [lin, zz]; /-> h✝ : ¬lr i = l  ⊢ 0 = lin 37 (zf i) (yv R) * lin 37 (fun k => 0) (yv R) -/ simp [lin]
  --> n : ℕ;  x✝ : n < 37
  --> ⊢ lin 37 (kle g l n) (yv R) * lin 37 (fun j => crd g l n * kle g l n j) (yv R) = (if n = 36 then -(1 - gEta g - gTh g l) / 2 - gTh g l * (gAa g - ↑l) / 2 else (1 - gEta g - gTh g l) * 2 * ↑n * (↑n + 1) - (gNu g + gLa g) - gTh g l * gAa g ^ 2 / 2) * lin 37 (legm n) (yv fun x => R x - pv 35 c x) ^ 2
  rw [lin_mul, mul_left_comm, ← sq]; congr 2
  --> ⊢ lin 37 (kle g l n) (yv R) = lin 37 (legm n) (yv fun x => R x - pv 35 c x)
  refine lin_cp _ fun k hk => ?_
  --> k : ℕ;  hk : k < 37
  --> ⊢ lin 37 (fun k_1 => kde k k_1 - kres g l k k_1) (yv R) = yv (fun x => R x - pv 35 c x) k
  unfold kres; rw [lin_sub, lin_kd hk, lin_cp (w := c) _ fun _ _ => rfl, ← yv_pv]
  --> ⊢ yv R k - yv (pv 35 c) k = yv (fun x => R x - pv 35 c x) k
  have := h.continuous
  --> this : Continuous R
  simp only [yv, mom, mul_sub]; ii; /-> ⊢ ((if k = 36 then R 1 else ∫ (r : ℝ) in 0..1, r ^ (k + 1) * R r) - if k = 36 then pv 35 c 1 else ∫ (r : ℝ) in 0..1, r ^ (k + 1) * pv 35 c r) = if k = 36 then R 1 - pv 35 c 1 else (∫ (x : ℝ) in 0..1, x ^ (k + 1) * R x) - ∫ (x : ℝ) in 0..1, x ^ (k + 1) * pv 35 c x -/ split_ifs <;> rfl
end
lemma gd_comm (f g) : gd f g = gd g f := by ext; simp only [gd, mul_comm]
lemma gd_self (f x) : gd f f x = gradSq f x := by simp only [gd, gradSq, sq]
lemma gd_sum {n} {f : ℕ → Space → ℝ} {g} (h : ∀ a, Tempered (f a)) (k : Tempered g) : BI (gd (fun x => ∑ a ∈ range n, f a x) g) = ∑ a ∈ range n, BI (gd (f a) g) := by
  rw [← BI_sum _ fun a => (gd_s (h a) k).weight]
  --> ⊢ BI (gd (fun x => ∑ a ∈ range n, f a x) g) = BI fun x => ∑ i ∈ range n, gd (f i) g x
  refine BI_ae ((ae_all_iff.2 fun a => (h a).ae_differentiableAt).mono fun x d _ => ?_)
  --> x : Space;  d : ∀ (i : ℕ), DifferentiableAt ℝ (f i) x;  x✝ : ‖x‖ ≤ 1
  --> ⊢ gd (fun x => ∑ a ∈ range n, f a x) g x = ∑ i ∈ range n, gd (f i) g x
  simp only [gd]; rw [sum_comm]; sc; rw [← sum_mul, pd, fderiv_fun_sum fun a _ => d a]; /-> x✝¹ : Fin 3;  x✝ : x✝¹ ∈ univ  ⊢ (∑ i ∈ range n, fderiv ℝ (f i) x) (unit x✝¹) * pd (unit x✝¹) g x = (∑ i ∈ range n, pd (unit x✝¹) (f i) x) * pd (unit x✝¹) g x -/ simp [pd]
def FN (A N : ℕ) (c : ℕ → ℕ → ℝ) (x : Space) := ∑ a ∈ range A, fn a N (c a) x
@[fun_prop] lemma FN_s (A N c) : Slow (FN A N c) := by unfold FN; /-> ⊢ Slow fun x => ∑ a ∈ range A, fn a N (c a) x -/ fun_prop
def Ok (c : ℕ → ℕ → ℝ) := ∀ a, lof a = 0 ∨ c a 0 = 0
lemma Ok.t {c} (h : Ok c) (A N) : Tempered (FN A N c) := Tempered.sum _ fun a _ => fn_t (h a)
lemma kin_FN {A N c d} (h : Ok c) (k : Ok d) : BI (gd (FN A N c) (FN A N d)) = ∑ a ∈ range A, 2 * Tk (lof a) (pv N (d a)) (pv N (c a)) := by
  refine (gd_sum (fun a => fn_t (h a)) (k.t _ _)).trans (sumc fun a ha => ?_)
  --> a : ℕ;  ha : a < A  ⊢ BI (gd (fn a N (c a)) (FN A N d)) = 2 * Tk (lof a) (pv N (d a)) (pv N (c a))
  rw [gd_comm]; refine (gd_sum (fun a => fn_t (k a)) (fn_t (h a))).trans ?_
  --> ⊢ ∑ a_1 ∈ range A, BI (gd (fn a_1 N (d a_1)) (fn a N (c a))) = 2 * Tk (lof a) (pv N (d a)) (pv N (c a))
  simp [kin_f (fn_t (k _)) (fn_t (h _)), ha]
lemma ov_FN (A N c d) : BI (fun x => FN A N c x * FN A N d x) = ∑ a ∈ range A, ∑ n ∈ range N, c a n * ∑ m ∈ range N, d a m / (m + n + 3) := by
  simp only [FN, sum_mul_sum]; bi; /-> ⊢ (∑ x ∈ range A, ∑ i ∈ range A, BI fun x_1 => fn x N (c x) x_1 * fn i N (d i) x_1) = … -/ exact sumc fun a h => by simp [ov_f, h]
lemma IX.re (h : IX) (F : ℕ → ℕ → ℝ) : ∑ p ∈ range NV, F (vI p) (vA p) = ∑ a ∈ range 400, ∑ i ∈ range NR, if lr i = lof a then F i a else 0 := by
  rw [← h.v1, h.sum le_rfl, sum_comm]; refine sumc fun i hi => ?_
  --> i : ℕ;  hi : i < NR
  --> ⊢ ∑ m ∈ range (2 * lr i + 1), F i (lr i * lr i + m) = ∑ x ∈ range 400, if lr i = lof x then F i x else 0
  rw [sum_sh 20, sum_eq_single_of_mem (lr i) (mem_range.2 (h.r i hi).1)]
  --> ⊢ … = ∑ m ∈ range (2 * lr i + 1), if lr i = lof (lr i * lr i + m) then F i (lr i * lr i + m) else 0
  · exact sumc fun m k => by rw [lof_eq k, if_pos rfl]
  --> ⊢ ∀ b ∈ range 20, b ≠ lr i → (∑ m ∈ range (2 * b + 1), if lr i = lof (b * b + m) then F i (b * b + m) else 0) = 0
  · exact fun l _ n => sum_eq_zero fun m k => by rw [lof_eq (mem_range.1 k), if_neg n.symm]
def zu (u : Space → ℝ) (p : ℕ) := zz (wv u (vA p)) (vI p)
def lc (z : ℕ → ℝ) (x : Space) := ∑ p ∈ range NV, z p * ff p x
@[fun_prop] lemma lc_s (z) : Slow (lc z) := by unfold lc; /-> ⊢ Slow fun x => ∑ p ∈ range NV, z p * ff p x -/ fun_prop
lemma lc_zu (h : IX) (u) : lc (zu u) = FN 400 28 fun a => cp (lof a) (wv u a) := by
  ext x; refine (h.re fun i a => zz (wv u a) i * fn a 28 (cf i) x).trans (sumc fun a _ => ?_)
  --> x : Space;  a : ℕ;  x✝ : a < 400
  --> ⊢ (∑ i ∈ range NR, if lr i = lof a then zz (wv u a) i * fn a 28 (cf i) x else 0) = fn a 28 ((fun a => cp (lof a) (wv u a)) a) x
  simp only [fn_eq, cp, lin, sum_mul]; rw [sum_comm]; sc; split_ifs; rs; /-> x✝ : x✝¹ ∈ range NR;  h✝ : ¬lr x✝¹ = lof a  ⊢ 0 = ∑ x_1 ∈ range 28, 0 * zz (wv u a) x✝¹ * mono x_1 a x -/ simp
lemma lc_t (h : IX) (u) : Tempered (lc (zu u)) := lc_zu h u ▸ Ok.t (fun _ => cp0 _ _) _ _
lemma waves {a z v : ℝ} (a0 : 0 ≤ a) {u} (t : Test u) (T : ∀ R, Sm R → 0 ≤ Qb 20 a z v R R) :
    ∑ b ∈ range 400, Qb (lof b) a z v (wv u b) (wv u b) ≤ BI fun x => a / 2 * gd u u x - z * (‖x‖⁻¹ * u x ^ 2) - v * u x ^ 2 := by
  have e (l R) : radialEnergy (fun r => if r ≤ 1 then a else 0) (fun r => if r ≤ 1 then -(z / r + v) else 0) l R = Qb l a z v R R := by
    rw [Qb, ← Ioi_cut]; refine setIntegral_congr_fun measurableSet_Ioi fun r (h : 0 < r) => ?_
    --> r : ℝ;  h : 0 < r
    --> ⊢ (fun r => if r ≤ 1 then a else 0) r * ((r ^ 2 * deriv R r ^ 2 + ↑l * (↑l + 1) * R r ^ 2) / 2) + r ^ 2 * … r * R r ^ 2 = if r ≤ 1 then a * ((r ^ 2 * (deriv R r * deriv R r) + ↑l * (↑l + 1) * (R r * R r)) / 2) - (z * r + v * r ^ 2) * (R r * R r) else 0
    beta_reduce; split_ifs; field; /-> h✝ : ¬r ≤ 1  ⊢ 0 * ((r ^ 2 * deriv R r ^ 2 + ↑l * (↑l + 1) * R r ^ 2) / 2) + r ^ 2 * 0 * R r ^ 2 = 0 -/ simp
  have li {f : ℝ → ℝ} (h : Continuous f) : LocallyIntegrable fun r => if r ≤ 1 then f r else 0 := h.locallyIntegrable.indicator measurableSet_Iic
  have := sum_radialEnergy_le 0 20 t (w := fun r => if r ≤ 1 then a else 0) (v := fun r => if r ≤ 1 then -(z / r + v) else 0) (fun _ _ => by positivity) (li continuous_const) (by
    --> ⊢ LocallyIntegrable (fun r => r ^ 2 * if r ≤ 1 then -(z / r + v) else 0) volume
    convert li (f := fun r => -(z * r + v * r ^ 2)) (by fun_prop) using 2 with r
    --> r : ℝ  ⊢ (r ^ 2 * if r ≤ 1 then -(z / r + v) else 0) = if r ≤ 1 then -(z * r + v * r ^ 2) else 0
    by_cases h : r = 0; simp [h]; split_ifs; field; simp) (.ite measurableSet_Iic (by fun_prop) (by fun_prop)) (.ite measurableSet_Iic (by fun_prop) (by fun_prop)) fun R h => e _ _ ▸ T R h.1
  --> this : ∑ l ∈ range 20, ∑ m ∈ Icc (-↑l) ↑l, radialEnergy (fun r => if r ≤ 1 then a else 0) (fun r => if r ≤ 1 then -(z / r + v) else 0) l (partialWave 0 l m u) ≤ ∫ (x : Space), (if ‖x - 0‖ ≤ 1 then a else 0) * (gradSq u x / 2) + (if ‖x - 0‖ ≤ 1 then -(z / ‖x - 0‖ + v) else 0) * u x ^ 2
  simp only [e] at this
  --> this : ∑ x ∈ range 20, ∑ x_1 ∈ Icc (-↑x) ↑x, Qb x a z v (partialWave 0 x x_1 u) (partialWave 0 x x_1 u) ≤ …
  refine le_trans (le_of_eq ?_) (this.trans_eq ?_)
  --> ⊢ … = ∑ x ∈ range 20, ∑ x_1 ∈ Icc (-↑x) ↑x, Qb x a z v (partialWave 0 x x_1 u) (partialWave 0 x x_1 u)
  · rw [sum_sh 20]; refine sumc fun l _ => ?_
    --> l : ℕ;  x✝ : l < 20
    --> ⊢ ∑ m ∈ range (2 * l + 1), Qb (lof (l * l + m)) a z v (wv u (l * l + m)) (wv u (l * l + m)) = ∑ x ∈ Icc (-↑l) ↑l, Qb l a z v (partialWave 0 l x u) (partialWave 0 l x u)
    refine sum_nbij' (fun m => m - l) (fun m => (m + l).toNat) (by simp; omega) (by simp; omega) (by simp) (by simp; omega) fun m h => ?_
    --> m : ℕ;  h : m ∈ range (2 * l + 1)
    --> ⊢ … = Qb l a z v (partialWave 0 l (↑m - ↑l) u) (partialWave 0 l (↑m - ↑l) u)
    simp [wv_eq, mof, lof_eq (mem_range.1 h)]
  --> ⊢ ∫ (x : Space), (if ‖x - 0‖ ≤ 1 then a else 0) * (gradSq u x / 2) + (if ‖x - 0‖ ≤ 1 then -(z / ‖x - 0‖ + v) else 0) * u x ^ 2 = …
  · unfold BI; congr 1; ext x; simp only [sub_zero, χ, gd_self]; /-> x : Space  ⊢ (if ‖x‖ ≤ 1 then a else 0) * (gradSq u x / 2) + (if ‖x‖ ≤ 1 then -(z / ‖x‖ + v) else 0) * u x ^ 2 = (if ‖x‖ ≤ 1 then 1 else 0) * (a / 2 * gradSq u x - z * (‖x‖⁻¹ * u x ^ 2) - v * u x ^ 2) -/ split_ifs <;> ring
lemma inner_bd (h : IX) (F : Chan.Facts) {g} (hg : g < GN) {u} (t : Test u) (e1 : gEta g ≤ 1) :
    quad NV (fun p q => if vA q = vA p then adata g (vI p) (vI q) else 0) (zu u) ≤ BI (gd u u) / 2 - 6 * gS g * BI (fun x => ‖x‖⁻¹ * u x ^ 2) - gNu g * BI (fun x => u x ^ 2)
      - gEta g / 2 * BI (gd (fun x => u x - lc (zu u) x) fun x => u x - lc (zu u) x) - gLa g * BI fun x => (u x - lc (zu u) x) ^ 2 := by
  have W := waves (z := 6 * gS g) (v := gNu g + gLa g) (sub_nonneg.2 e1) t fun R s => by
    --> R : ℝ → ℝ;  s : Sm R  ⊢ 0 ≤ Qb 20 (1 - gEta g) (6 * gS g) (gNu g + gLa g) R R
    have n (i) (hi : i ∈ range NR) : lr i ≠ 20 := (h.r i (mem_range.1 hi)).1.ne
    have z : cp 20 R = fun _ => 0 := funext fun _ => by unfold cp lin; /-> ⊢ ∑ k ∈ range NR, (fun i => if lr i = 20 then cf i x✝ else 0) k * zz R k = 0 -/ exact sum_eq_zero fun i hi => by simp [n i hi]
    --> z : cp 20 R = fun x => 0
    have := chan F hg (l := 20) (by omega) s
    --> this : (∑ i ∈ range NR, if lr i = 20 then zz R i * ∑ j ∈ range NR, if lr j = 20 then adata g i j * zz R j else 0 else 0) ≤ Qb 20 (1 - gEta g) (6 * gS g) (gNu g + gLa g) R R + (2 * Qb 20 (gEta g) 0 (-gLa g) (pv 28 (cp 20 R)) R - Qb 20 (gEta g) 0 (-gLa g) (pv 28 (cp 20 R)) (pv 28 (cp 20 R)))
    rw [sum_eq_zero fun i hi => if_neg (n i hi), z, Qb_pv s (by omega) (.inr rfl), Qb_pv (pv_sm _ _) (by omega) (.inr rfl)] at this; /-> this : 0 ≤ … + (2 * ∑ n ∈ range 28, 0 * lin 37 (qf 20 (gEta g) 0 (-gLa g) n) (yv R) - ∑ n ∈ range 28, 0 * lin 37 (qf 20 (gEta g) 0 (-gLa g) n) (yv (pv 28 fun x => 0))) -/ simpa using this
  --> W : ∑ b ∈ range 400, Qb (lof b) (1 - gEta g) (6 * gS g) (gNu g + gLa g) (wv u b) (wv u b) ≤ BI fun x => (1 - gEta g) / 2 * gd u u x - 6 * gS g * (‖x‖⁻¹ * u x ^ 2) - (gNu g + gLa g) * u x ^ 2
  have C := suml (n := 400) fun a ha => chan F hg (l := lof a) (by have := (lof_lt (L := 20)).2 ha; omega) (wv_t t a).1
  --> C : (∑ i ∈ range 400, ∑ i_1 ∈ range NR, if lr i_1 = lof i then zz (wv u i) i_1 * ∑ j ∈ range NR, if lr j = lof i then adata g i_1 j * zz (wv u i) j else 0 else 0) ≤ ∑ i ∈ range 400, (Qb (lof i) (1 - gEta g) (6 * gS g) (gNu g + gLa g) (wv u i) (wv u i) + (2 * Qb (lof i) (gEta g) 0 (-gLa g) (pv 28 (cp (lof i) (wv u i))) (wv u i) - Qb (lof i) (gEta g) 0 (-gLa g) (pv 28 (cp (lof i) (wv u i))) (pv 28 (cp (lof i) (wv u i)))))
  have tp := lc_t h u; have tu := t.tempered
  --> tp : Tempered (lc (zu u));  tu : Tempered u
  have k1 : BI (gd (fun x => u x - lc (zu u) x) fun x => u x - lc (zu u) x) = BI fun x => gd u u x - 2 * gd (lc (zu u)) u x + gd (lc (zu u)) (lc (zu u)) x :=
    BI_ae ((tp.ae_differentiableAt.and tu.ae_differentiableAt).mono fun x d _ => by simp only [gd, pd_sub d.2 d.1]; /-> x : Space;  d : DifferentiableAt ℝ (lc (zu u)) x ∧ DifferentiableAt ℝ u x;  x✝ : ‖x‖ ≤ 1  ⊢ ∑ x_1, (pd (unit x_1) u x - pd (unit x_1) (lc (zu u)) x) * (pd (unit x_1) u x - pd (unit x_1) (lc (zu u)) x) = ∑ k, pd (unit k) u x * pd (unit k) u x - 2 * ∑ k, pd (unit k) (lc (zu u)) x * pd (unit k) u x + ∑ k, pd (unit k) (lc (zu u)) x * pd (unit k) (lc (zu u)) x -/ rs)
  rw [k1, BI_eq (f := fun x => (_ - _) ^ 2) (fun x => u x ^ 2 - 2 * (lc (zu u) x * u x) + lc (zu u) x * lc (zu u) x) fun _ => by ring]
  --> ⊢ … ≤ (… - gEta g / 2 * BI fun x => gd u u x - 2 * gd (lc (zu u)) u x + gd (lc (zu u)) (lc (zu u)) x) - gLa g * BI fun x => u x ^ 2 - 2 * (lc (zu u) x * u x) + lc (zu u) x * lc (zu u) x
  have w1 := (gd_s tu tu).weight; have w2 := (gd_s tp tu).weight; have w3 := (gd_s tp tp).weight
  --> w1 : Weight (gd u u);  w2 : Weight (gd (lc (zu u)) u);  w3 : Weight (gd (lc (zu u)) (lc (zu u)))
  bi at W ⊢
  --> W : … ≤ ((1 - gEta g) / 2 * BI (gd u u) - 6 * gS g * BI fun x => ‖x‖⁻¹ * u x ^ 2) - (gNu g + gLa g) * BI fun x => u x ^ 2
  --> ⊢ … ≤ … - gEta g / 2 * (BI (gd u u) - 2 * BI (gd (lc (zu u)) u) + BI (gd (lc (zu u)) (lc (zu u)))) - gLa g * (((BI fun x => u x ^ 2) - 2 * BI fun x => lc (zu u) x * u x) + BI fun x => lc (zu u) x * lc (zu u) x)
  have ok : Ok fun a => cp (lof a) (wv u a) := fun _ => cp0 _ _
  have q1 : ∑ a ∈ range 400, Qb (lof a) (gEta g) 0 (-gLa g) (pv 28 (cp (lof a) (wv u a))) (wv u a) = gEta g / 2 * BI (gd (lc (zu u)) u) + gLa g * BI fun x => lc (zu u) x * u x := by
    rw [lc_zu h]; unfold FN; rw [gd_sum (fun a => fn_t (ok a)) tu]; simp only [sum_mul]; bi
    --> ⊢ … = gEta g / 2 * ∑ a ∈ range 400, BI (gd (fn a 28 (cp (lof a) (wv u a))) u) + gLa g * ∑ i ∈ range 400, BI fun x => fn i 28 (cp (lof i) (wv u i)) x * u x
    rw [mul_sum, mul_sum, ← sum_add_distrib]; sc
    --> x✝ : x✝¹ ∈ range 400
    --> ⊢ Qb (lof x✝¹) (gEta g) 0 (-gLa g) (pv 28 (cp (lof x✝¹) (wv u x✝¹))) (wv u x✝¹) = gEta g / 2 * BI (gd (fn x✝¹ 28 (cp (lof x✝¹) (wv u x✝¹))) u) + gLa g * BI fun x => fn x✝¹ 28 (cp (lof x✝¹) (wv u x✝¹)) x * u x
    rw [Qb_eq (wv_t t _).1, kin_u (fn_t (ok _)) t, ov_u _ _ _ t, sub_eq_add_neg]; congr 1; ring; /-> ⊢ -∑ n ∈ range 28, cp (lof x✝¹) (wv u x✝¹) n * (0 * mom (wv u x✝¹) (n + 1) + -gLa g * mom (wv u x✝¹) (n + 2)) = gLa g * ∑ n ∈ range 28, cp (lof x✝¹) (wv u x✝¹) n * mom (wv u x✝¹) (n + 2) -/ rs
  have q2 : ∑ a ∈ range 400, Qb (lof a) (gEta g) 0 (-gLa g) (pv 28 (cp (lof a) (wv u a))) (pv 28 (cp (lof a) (wv u a))) = gEta g / 2 * BI (gd (lc (zu u)) (lc (zu u))) + gLa g * BI fun x => lc (zu u) x * lc (zu u) x := by
    rw [lc_zu h, kin_FN ok ok, ov_FN, mul_sum, mul_sum, ← sum_add_distrib]; sc
    --> x✝ : x✝¹ ∈ range 400
    --> ⊢ Qb (lof x✝¹) (gEta g) 0 (-gLa g) (pv 28 (cp (lof x✝¹) (wv u x✝¹))) (pv 28 (cp (lof x✝¹) (wv u x✝¹))) = gEta g / 2 * (2 * Tk (lof x✝¹) (pv 28 (cp (lof x✝¹) (wv u x✝¹))) (pv 28 (cp (lof x✝¹) (wv u x✝¹)))) + gLa g * ∑ n ∈ range 28, cp (lof x✝¹) (wv u x✝¹) n * ∑ m ∈ range 28, cp (lof x✝¹) (wv u x✝¹) m / (↑m + ↑n + 3)
    rw [Qb_eq (pv_sm _ _), sub_eq_add_neg]; congr 1; ring; simp only [mom_pv]; push_cast; /-> ⊢ -∑ x ∈ range 28, cp (lof x✝¹) (wv u x✝¹) x * (0 * ∑ x_1 ∈ range 28, cp (lof x✝¹) (wv u x✝¹) x_1 / (↑x_1 + (↑x + 1) + 1) + -gLa g * ∑ x_1 ∈ range 28, cp (lof x✝¹) (wv u x✝¹) x_1 / (↑x_1 + (↑x + 2) + 1)) = … -/ rs
  rw [sum_add_distrib, sum_sub_distrib, ← mul_sum, q1, q2] at C
  --> C : … ≤ ∑ x ∈ range 400, Qb (lof x) (1 - gEta g) (6 * gS g) (gNu g + gLa g) (wv u x) (wv u x) + (2 * (gEta g / 2 * BI (gd (lc (zu u)) u) + gLa g * BI fun x => lc (zu u) x * u x) - (gEta g / 2 * BI (gd (lc (zu u)) (lc (zu u))) + gLa g * BI fun x => lc (zu u) x * lc (zu u) x))
  refine le_trans (le_of_eq ?_) (C.trans (by linarith only [W]))
  --> ⊢ … = ∑ i ∈ range 400, ∑ i_1 ∈ range NR, if lr i_1 = lof i then zz (wv u i) i_1 * ∑ j ∈ range NR, if lr j = lof i then adata g i_1 j * zz (wv u i) j else 0 else 0
  refine (h.re fun i a => ∑ q ∈ range NV, zz (wv u a) i * (if vA q = a then adata g i (vI q) else 0) * zu u q).trans (sumc fun a ha => sumc fun i _ => if_congr Iff.rfl ?_ rfl)
  --> a : ℕ;  ha : a < 400;  i : ℕ;  x✝ : i < NR
  --> ⊢ ∑ q ∈ range NV, (zz (wv u a) i * if vA q = a then adata g i (vI q) else 0) * zu u q = zz (wv u a) i * ∑ j ∈ range NR, if lr j = lof a then adata g i j * zz (wv u a) j else 0
  refine (h.re fun j b => zz (wv u a) i * (if b = a then adata g i j else 0) * zz (wv u b) j).trans ?_
  --> ⊢ (∑ a_1 ∈ range 400, ∑ i_1 ∈ range NR, if lr i_1 = lof a_1 then (zz (wv u a) i * if a_1 = a then adata g i i_1 else 0) * zz (wv u a_1) i_1 else 0) = …
  rw [sum_eq_single_of_mem a (mem_range.2 ha) fun b _ n => by simp [n]]; /-> ⊢ (∑ i_1 ∈ range NR, if lr i_1 = lof a then (zz (wv u a) i * if a = a then adata g i i_1 else 0) * zz (wv u a) i_1 else 0) = … -/ simp [mul_sum, mul_assoc]
end CH
end
end

-- Module Geo
def Geo.Facts : Prop :=
  (∀ «i» : ℕ, «i» < (5 : ℕ) → (((Numerics.«ndist» («i» + (1 : ℕ)) (0 : ℕ)) ≤ (1.77 : ℝ)) ∧ ((∀ «j» : ℕ, «j» < (5 : ℕ) → ((«j» = «i») ∨ ((1.545 : ℝ) ≤ (Numerics.«ndist» («i» + (1 : ℕ)) («j» + (1 : ℕ)))))) ∧ (((∑ «j» ∈ Finset.range (5 : ℕ), (if («j» = «i») then (0 : ℝ) else ((2 : ℝ) / (Numerics.«ndist» («i» + (1 : ℕ)) («j» + (1 : ℕ)))))) ≤ (3.44 : ℝ)) ∧ ((∑ «j» ∈ Finset.range (5 : ℕ), ((1 : ℝ) / ((1.5 : ℝ) + ((8.5 : ℝ) * (((Numerics.«ndist» («i» + (1 : ℕ)) («j» + (1 : ℕ))) / (2 : ℝ)) ^ (2 : ℕ)))))) ≤ (1 : ℝ)))))) ∧
  (∀ «i» : ℕ, «i» < (6 : ℕ) → (((0 : ℝ) < (Numerics.«ndist» («i» + (1 : ℕ)) (0 : ℕ))) ∧ (((0 : ℝ) < (Numerics.«ndist» «i» (6 : ℕ))) ∧ ((Numerics.«ndist» «i» (6 : ℕ)) ≤ (1.8 : ℝ))))) ∧
  True
section
noncomputable section
namespace CH
open QM Finset Numerics Real
def NX (j : ℕ) : Space := !₂[nx j 0, nx j 1, nx j 2]
lemma NX_d (a b) : ‖NX a - NX b‖ = ndist a b := by simp [EuclideanSpace.norm_eq, ndist, sum_range_succ, Fin.sum_univ_three, NX]
lemma NX6 : NX 6 = 0 := by ext k; /-> k : Fin 3  ⊢ (NX 6).ofLp k = WithLp.ofLp 0 k -/ fin_cases k <;> simp [NX, nx]
def XS (s : ℝ) (o j : ℕ) : Space := s⁻¹ • (NX j - NX o)
lemma XS_d {s} (h : 0 < s) (o a b) : s * ‖XS s o a - XS s o b‖ = ndist a b := by
  simp [XS, ← smul_sub, norm_smul, NX_d, abs_of_pos h, h.ne']
lemma XS_n {s} (h : 0 < s) (o a) : ‖XS s o a‖ = ndist a o / s := by
  simp [XS, norm_smul, NX_d, abs_of_pos h]; /-> ⊢ s⁻¹ * ndist a o = ndist a o / s -/ ring
lemma XS_Y {s o a} (h : 0 < s) (d : 0 < ndist a o) : XS s o a ≠ 0 ∧ ∀ c, Yh c (XS s o a) = yval c ((nx a 0 - nx o 0) / ndist a o) ((nx a 1 - nx o 1) / ndist a o) ((nx a 2 - nx o 2) / ndist a o) := by
  have n : XS s o a ≠ 0 := by rw [← norm_pos_iff, XS_n h]; /-> ⊢ 0 < ndist a o / s -/ positivity
  refine ⟨n, fun c => ?_⟩
  --> c : ℕ
  rw [Yh, yval_eq _ (dir_n n), dir, XS_n h]; /-> ⊢ yval c (((ndist a o / s)⁻¹ • XS s o a).ofLp 0) (((ndist a o / s)⁻¹ • XS s o a).ofLp 1) (((ndist a o / s)⁻¹ • XS s o a).ofLp 2) = … -/ congr 1 <;> simp [XS, NX] <;> field
def DX (s : ℝ) (j : ℕ) (x : Space) := s * ‖x - XS s 0 (j + 1)‖
def VH (s : ℝ) (x : Space) := ∑ j ∈ range 5, s⁻¹ * ‖x - XS s 0 (j + 1)‖⁻¹
@[fun_prop] lemma VH_w (s) : Weight (VH s) := by unfold VH; /-> ⊢ Weight fun x => ∑ j ∈ range 5, s⁻¹ * ‖x - XS s 0 (j + 1)‖⁻¹ -/ fun_prop
lemma VH_eq (s x) : VH s x = ∑ j ∈ range 5, (DX s j x)⁻¹ := by simp only [VH, DX, mul_inv]
lemma geo (F : Geo.Facts) {s} (h : 0 < s) (x) : ∃ i < 5, VH s x ≤ (DX s i x)⁻¹ + 3.44 ∧ (∀ j < 5, j ≠ i → 0.77 < DX s j x) ∧ ∑ j ∈ range 5, 1 / (1.5 + 8.5 * DX s j x ^ 2) ≤ 1 := by
  obtain ⟨i, hi, m⟩ := exists_min_image (range 5) (DX s · x) ⟨0, by simp⟩
  --> i : ℕ;  hi : i ∈ range 5;  m : ∀ x' ∈ range 5, DX s i x ≤ DX s x' x
  obtain ⟨_, a, b, c⟩ := F.1 i (by rg)
  --> left✝ : ndist (i + 1) 0 ≤ 1.77;  a : ∀ j < 5, j = i ∨ 1.545 ≤ ndist (i + 1) (j + 1)
  --> b : (∑ j ∈ range 5, if j = i then 0 else 2 / ndist (i + 1) (j + 1)) ≤ 3.44
  --> c : ∑ j ∈ range 5, 1 / (1.5 + 8.5 * (ndist (i + 1) (j + 1) / 2) ^ 2) ≤ 1
  have d (j) (hj : j < 5) : ndist (i + 1) (j + 1) / 2 ≤ DX s j x := by
    have := m j (mem_range.2 hj); rw [← XS_d h 0]
    --> this : DX s i x ≤ DX s j x  ⊢ s * ‖XS s 0 (i + 1) - XS s 0 (j + 1)‖ / 2 ≤ DX s j x
    have t := dist_triangle_left (XS s 0 (i + 1)) (XS s 0 (j + 1)) x
    --> t : dist (XS s 0 (i + 1)) (XS s 0 (j + 1)) ≤ dist x (XS s 0 (i + 1)) + dist x (XS s 0 (j + 1))
    simp only [DX, dist_eq_norm] at t this ⊢; /-> this : s * ‖x - XS s 0 (i + 1)‖ ≤ s * ‖x - XS s 0 (j + 1)‖;  t : ‖XS s 0 (i + 1) - XS s 0 (j + 1)‖ ≤ ‖x - XS s 0 (i + 1)‖ + ‖x - XS s 0 (j + 1)‖  ⊢ s * ‖XS s 0 (i + 1) - XS s 0 (j + 1)‖ / 2 ≤ s * ‖x - XS s 0 (j + 1)‖ -/ nlinarith only [t, this, h]
  refine ⟨i, by rg, ?_, fun j hj n => by linarith only [d j hj, (a j hj).resolve_left n], (suml fun j hj => ?_).trans c⟩
  --> ⊢ VH s x ≤ (DX s i x)⁻¹ + 3.44
  · grw [← b]; rw [VH_eq, ← sum_ite_eq_of_mem' (range 5) i (fun j => (DX s j x)⁻¹) hi, ← sum_add_distrib]
    --> ⊢ ∑ j ∈ range 5, (DX s j x)⁻¹ ≤ ∑ x_1 ∈ range 5, ((if x_1 = i then (DX s x_1 x)⁻¹ else 0) + if x_1 = i then 0 else 2 / ndist (i + 1) (x_1 + 1))
    refine suml fun j hj => ?_; split_ifs with n; /-> j : ℕ;  hj : j < 5;  n : j = i  ⊢ (DX s j x)⁻¹ ≤ (DX s j x)⁻¹ + 0 -/ simp
    --> j : ℕ;  hj : j < 5;  n : ¬j = i  ⊢ (DX s j x)⁻¹ ≤ 0 + 2 / ndist (i + 1) (j + 1)
    rw [zero_add, ← inv_div]; /-> ⊢ (DX s j x)⁻¹ ≤ (ndist (i + 1) (j + 1) / 2)⁻¹ -/ exact inv_anti₀ (by linarith only [(a j hj).resolve_left n]) (d j hj)
  --> j : ℕ;  hj : j < 5
  --> ⊢ 1 / (1.5 + 8.5 * DX s j x ^ 2) ≤ 1 / (1.5 + 8.5 * (ndist (i + 1) (j + 1) / 2) ^ 2)
  · have : 0 ≤ ndist (i + 1) (j + 1) := sqrt_nonneg _
    have := d j hj; /-> this : ndist (i + 1) (j + 1) / 2 ≤ DX s j x -/ gcongr
lemma DX_ge (F : Geo.Facts) {s j} (h : 0 < s) (hj : j < 5) (x) : s * ‖x‖ - 1.77 ≤ DX s j x := by
  have := mul_le_mul_of_nonneg_left (norm_sub_norm_le x (XS s 0 (j + 1))) h.le
  --> this : s * (‖x‖ - ‖XS s 0 (j + 1)‖) ≤ s * ‖x - XS s 0 (j + 1)‖
  rw [XS_n h, mul_sub, mul_div_cancel₀ _ h.ne'] at this; unfold DX; /-> this : s * ‖x‖ - ndist (j + 1) 0 ≤ s * ‖x - XS s 0 (j + 1)‖  ⊢ s * ‖x‖ - 1.77 ≤ s * ‖x - XS s 0 (j + 1)‖ -/ linarith only [this, (F.1 j hj).1]
lemma VH_out (F : Geo.Facts) {s} (h : 1.77 < s) {x} (k : 1 < ‖x‖) : VH s x ≤ min (1 / (s - 1.77) + 3.44) (5 / (s - 1.77)) := by
  have s0 : 0 < s := by linarith
  have d (j) (hj : j < 5) : (DX s j x)⁻¹ ≤ (s - 1.77)⁻¹ := inv_anti₀ (by linarith) (by nlinarith [DX_ge F s0 hj x])
  obtain ⟨i, hi, a, _⟩ := geo F s0 x
  --> i : ℕ;  hi : i < 5;  a : VH s x ≤ (DX s i x)⁻¹ + 3.44
  --> right✝ : (∀ j < 5, j ≠ i → 0.77 < DX s j x) ∧ ∑ j ∈ range 5, 1 / (1.5 + 8.5 * DX s j x ^ 2) ≤ 1
  exact le_min (by rw [one_div]; linarith [d i hi]) (by rw [VH_eq]; /-> ⊢ ∑ j ∈ range 5, (DX s j x)⁻¹ ≤ 5 / (s - 1.77) -/ exact (suml d).trans (by simp [div_eq_mul_inv]))
def ind (X : Space) (b : ℝ) (x : Space) : ℝ := if ‖x - X‖ ≤ b then 1 else 0
@[fun_prop] lemma ind_s (X b) : Slow (ind X b) := .of_bounded (.ite (measurableSet_le (by fun_prop) (by fun_prop)) (by fun_prop) (by fun_prop)) 1 fun x => by unfold ind; /-> ⊢ |if ‖x - X‖ ≤ b then 1 else 0| ≤ 1 -/ split_ifs <;> simp
lemma bar1 (X : Space) {b s e : ℝ} (b0 : 0 < b) (e0 : 0 < e) {u} (t : Trial u) :
    ∫ x, ind X b x * (s * ‖x - X‖⁻¹ - (1.5 * s / b + s ^ 2 / (2 * e))) * u x ^ 2 ≤ ∫ x, e / 2 * ind X b x * gradSq u x := by
  obtain ⟨U, A⟩ := t.exists_approximates
  --> U : ℕ → Space → ℝ;  A : Approximates U u
  refine le_of_tendsto_of_tendsto' (A.value.sq.integral_mul (by fun_prop)) (A.gradSq.integral_mul (by fun_prop)) fun n => ?_
  --> n : ℕ  ⊢ ∫ (x : Space), … * U n x ^ 2 ≤ ∫ (x : Space), e / 2 * ind X b x * gradSq (U n) x
  refine barta_radial (g := fun r => s / (2 * b) * max (b - r) 0) (g' := fun r => -(s / (2 * b)) * if r ≤ b then 1 else 0) (A.test n) X (Set.countable_singleton b) (by fun_prop) (fun r _ n => ?_) (by fun_prop) (show Weight fun x => -(s / (2 * b)) * ind X b x by fun_prop) (by fun_prop) (by fun_prop) fun x r r0 h => ?_
  --> r : ℝ;  x✝ : r > 0;  n : r ∉ {b}
  --> ⊢ HasDerivAt (fun r => s / (2 * b) * max (b - r) 0) (-(s / (2 * b)) * if r ≤ b then 1 else 0) r
  · rcases lt_or_gt_of_ne (show r ≠ b from n) with h | h
    --> h : r < b
    · exact ((((hasDerivAt_id' r).const_sub b).const_mul (s / (2 * b))).congr_deriv (by simp [h.le])).congr_of_eventuallyEq ((gt_mem_nhds h).mono fun y k => by simp [k.le])
    --> h : b < r
    · exact ((hasDerivAt_const r (0:ℝ)).congr_deriv (by simp [h.not_ge])).congr_of_eventuallyEq ((lt_mem_nhds h).mono fun y k => by simp [k.le])
  --> x : Space;  r : ℝ;  r0 : r > 0;  h : ‖x - X‖ = r
  --> ⊢ 0 ≤ e / 2 * ind X b x ∧ (e / 2 * ind X b x = 0 → s / (2 * b) * max (b - r) 0 = 0) ∧ … ≤ (-(s / (2 * b)) * if r ≤ b then 1 else 0) + 2 * (s / (2 * b) * max (b - r) 0) / r - (s / (2 * b) * max (b - r) 0) ^ 2 / (e / 2 * ind X b x)
  simp only [ind, h]; split_ifs with k; swap; /-> k : ¬r ≤ b  ⊢ 0 ≤ e / 2 * 0 ∧ (e / 2 * 0 = 0 → s / (2 * b) * max (b - r) 0 = 0) ∧ 0 * (s * r⁻¹ - (1.5 * s / b + s ^ 2 / (2 * e))) ≤ -(s / (2 * b)) * 0 + … - (s / (2 * b) * max (b - r) 0) ^ 2 / (e / 2 * 0) -/ simp [(not_le.1 k).le]
  --> k : r ≤ b
  --> ⊢ 0 ≤ e / 2 * 1 ∧ (e / 2 * 1 = 0 → s / (2 * b) * max (b - r) 0 = 0) ∧ 1 * (s * r⁻¹ - (1.5 * s / b + s ^ 2 / (2 * e))) ≤ -(s / (2 * b)) * 1 + … - (s / (2 * b) * max (b - r) 0) ^ 2 / (e / 2 * 1)
  refine ⟨by positivity, by simp [e0.ne'], ?_⟩
  --> ⊢ 1 * (s * r⁻¹ - (1.5 * s / b + s ^ 2 / (2 * e))) ≤ -(s / (2 * b)) * 1 + 2 * (s / (2 * b) * max (b - r) 0) / r - (s / (2 * b) * max (b - r) 0) ^ 2 / (e / 2 * 1)
  rw [max_eq_left (by linarith), ← sub_nonneg]
  --> ⊢ 0 ≤ -(s / (2 * b)) * 1 + 2 * (s / (2 * b) * (b - r)) / r - (s / (2 * b) * (b - r)) ^ 2 / (e / 2 * 1) - …
  have : 0 ≤ 2 * b - r := by linarith
  exact le_of_le_of_eq (by positivity : 0 ≤ s ^ 2 * r * (2 * b - r) / (2 * e * b ^ 2)) (by norm_num; /-> ⊢ s ^ 2 * r * (2 * b - r) / (2 * e * b ^ 2) = -(s / (2 * b)) + 2 * (s / (2 * b) * (b - r)) / r - (s / (2 * b) * (b - r)) ^ 2 / (e / 2) - (s * r⁻¹ - (3 / 2 * s / b + s ^ 2 / (2 * e))) -/ field)
lemma cutT {q : Space → ℝ} (t : Tempered q) : ∃ u, Trial u ∧ ∀ x, ‖x‖ ≤ 1 → u =ᶠ[nhds x] q := by
  let f : ContDiffBump (0 : Space) := ⟨2, 3, by norm_num, by norm_num⟩
  have : Trial f := Test.trial ⟨f.contDiff, f.hasCompactSupport⟩
  refine ⟨fun x => q x * f x, by generalize (f : Space → ℝ) = g at *; fun_prop, fun x h => (f.eventuallyEq_one_of_mem_ball (by simp [f]; linarith)).mono fun y k => by simp [k]⟩
lemma bar (F : Geo.Facts) {b s e : ℝ} (b0 : 0 < b) (b1 : b ≤ 0.77) (b2 : b + 1.77 ≤ s) (e0 : 0 < e) {q} (t : Tempered q) :
    s ^ 2 * BI (fun x => VH s x * q x ^ 2) ≤ e / 2 * BI (gd q q) + s ^ 2 * (1.5 / b + 1 / (2 * e) + 3.44) * BI fun x => q x ^ 2 := by
  have s0 : 0 < s := by linarith
  obtain ⟨u, tu, eq⟩ := cutT t
  --> u : Space → ℝ;  tu : Trial u;  eq : ∀ (x : Space), ‖x‖ ≤ 1 → u =ᶠ[nhds x] q
  have I (j x) : ind (XS s 0 (j + 1)) (b / s) x = if DX s j x ≤ b then 1 else 0 := if_congr (le_div_iff₀' s0) rfl rfl
  have w := gd_s t t
  --> w : Slow (gd q q)
  have H (j) (hj : j < 5) : 0 ≤ BI fun x => ind (XS s 0 (j + 1)) (b / s) x * (e / 2 * gd q q x - s ^ 2 * ((s⁻¹ * ‖x - XS s 0 (j + 1)‖⁻¹ - (1.5 / b + 1 / (2 * e))) * q x ^ 2)) := by
    refine (sub_nonneg.2 (bar1 (XS s 0 (j + 1)) (s := s) (div_pos b0 s0) e0 tu)).trans_eq ?_
    --> ⊢ (∫ (x : Space), e / 2 * ind (XS s 0 (j + 1)) (b / s) x * gradSq u x) - ∫ (x : Space), ind (XS s 0 (j + 1)) (b / s) x * (s * ‖x - XS s 0 (j + 1)‖⁻¹ - (1.5 * s / (b / s) + s ^ 2 / (2 * e))) * u x ^ 2 = …
    rw [← integral_sub (by fun_prop) (by fun_prop), BI]; congr 1; ext x
    --> x : Space  ⊢ … - … = χ x * (ind (XS s 0 (j + 1)) (b / s) x * …)
    rw [I]; split_ifs with k; swap; /-> k : ¬DX s j x ≤ b  ⊢ e / 2 * 0 * gradSq u x - 0 * … * u x ^ 2 = χ x * (0 * …) -/ simp
    --> k : DX s j x ≤ b  ⊢ e / 2 * 1 * gradSq u x - 1 * … * u x ^ 2 = χ x * (1 * …)
    have x1 : ‖x‖ ≤ 1 := by nlinarith [DX_ge F s0 hj x]
    simp only [χ, if_pos x1, gd_self, gradSq, pd, (eq x x1).fderiv_eq, (eq x x1).eq_of_nhds]
    --> ⊢ e / 2 * 1 * ∑ x_1, (fderiv ℝ q x) (unit x_1) ^ 2 - … * q x ^ 2 = 1 * (1 * (e / 2 * ∑ k, (fderiv ℝ q x) (unit k) ^ 2 - …))
    generalize ‖x - _‖⁻¹ = y; /-> y : ℝ  ⊢ … - 1 * (s * y - …) * q x ^ 2 = 1 * (1 * (… - s ^ 2 * ((s⁻¹ * y - (1.5 / b + 1 / (2 * e))) * q x ^ 2))) -/ field
  have := sum_nonneg fun j hj => H j (mem_range.1 hj)
  --> this : 0 ≤ ∑ i ∈ range 5, BI fun x => ind (XS s 0 (i + 1)) (b / s) x * (e / 2 * gd q q x - s ^ 2 * ((s⁻¹ * ‖x - XS s 0 (i + 1)‖⁻¹ - (1.5 / b + 1 / (2 * e))) * q x ^ 2))
  rw [← BI_sum _ (by fun_prop)] at this
  --> this : 0 ≤ BI fun x => ∑ i ∈ range 5, …
  have := this.trans (BI_le (g := fun x => e / 2 * gd q q x + s ^ 2 * (1.5 / b + 1 / (2 * e) + 3.44) * q x ^ 2 - s ^ 2 * (VH s x * q x ^ 2)) (by fun_prop) (by fun_prop) (.of_forall fun x _ => by
    --> x : Space;  x✝ : ‖x‖ ≤ 1
    --> ⊢ ∑ i ∈ range 5, ind (XS s 0 (i + 1)) (b / s) x * (e / 2 * gd q q x - s ^ 2 * ((s⁻¹ * ‖x - XS s 0 (i + 1)‖⁻¹ - (1.5 / b + 1 / (2 * e))) * q x ^ 2)) ≤ e / 2 * gd q q x + … * q x ^ 2 - s ^ 2 * (VH s x * q x ^ 2)
    obtain ⟨i, hi, a, c, _⟩ := geo F s0 x
    --> i : ℕ;  hi : i < 5;  a : VH s x ≤ (DX s i x)⁻¹ + 3.44;  c : ∀ j < 5, j ≠ i → 0.77 < DX s j x
    --> right✝ : ∑ j ∈ range 5, 1 / (1.5 + 8.5 * DX s j x ^ 2) ≤ 1
    rw [sum_eq_single_of_mem i (mem_range.2 hi) fun j hj n => by rw [I, if_neg (by linarith only [b1, c j (mem_range.1 hj) n]), zero_mul], I, ← mul_inv, ← DX]
    --> ⊢ (if DX s i x ≤ b then 1 else 0) * (e / 2 * gd q q x - s ^ 2 * (((DX s i x)⁻¹ - (1.5 / b + 1 / (2 * e))) * q x ^ 2)) ≤ …
    have p : 0 ≤ s ^ 2 * q x ^ 2 := by positivity
    split_ifs with k; /-> k : DX s i x ≤ b  ⊢ 1 * (e / 2 * gd q q x - s ^ 2 * (((DX s i x)⁻¹ - (1.5 / b + 1 / (2 * e))) * q x ^ 2)) ≤ e / 2 * gd q q x + s ^ 2 * (1.5 / b + 1 / (2 * e) + 3.44) * q x ^ 2 - s ^ 2 * (VH s x * q x ^ 2) -/ linear_combination mul_le_mul_of_nonneg_left a p
    --> k : ¬DX s i x ≤ b
    --> ⊢ 0 * (e / 2 * gd q q x - s ^ 2 * (((DX s i x)⁻¹ - (1.5 / b + 1 / (2 * e))) * q x ^ 2)) ≤ e / 2 * gd q q x + s ^ 2 * (1.5 / b + 1 / (2 * e) + 3.44) * q x ^ 2 - s ^ 2 * (VH s x * q x ^ 2)
    have : 0 ≤ e / 2 * gd q q x + s ^ 2 * q x ^ 2 * (0.5 / b + 1 / (2 * e)) := by rw [gd_self, gradSq]; /-> ⊢ 0 ≤ e / 2 * ∑ k, pd (unit k) q x ^ 2 + s ^ 2 * q x ^ 2 * (0.5 / b + 1 / (2 * e)) -/ positivity
    linear_combination this + mul_le_mul_of_nonneg_left (add_le_add a (inv_anti₀ b0 (not_le.1 k).le)) p))
  --> this : 0 ≤ BI fun x => e / 2 * gd q q x + s ^ 2 * (1.5 / b + 1 / (2 * e) + 3.44) * q x ^ 2 - s ^ 2 * (VH s x * q x ^ 2)
  bi at this; /-> this : 0 ≤ (e / 2 * BI (gd q q) + … * BI fun x => q x ^ 2) - s ^ 2 * BI fun x => VH s x * q x ^ 2 -/ linarith only [this]
def tp (a b t : ℝ) := t + a * t ^ 3 + b * t ^ 5
lemma ray {R : ℝ → ℝ} (h : Sm R) {a b k τ T e : ℝ} (a0 : 0 ≤ a) (b0 : 0 ≤ b) (ka : k ≤ 3 * a) (kb : 3 * a * ((a + b * T ^ 2) * (2 + (a + b * T ^ 2) * T ^ 2)) ≤ 5 * b)
    (e0 : 0 < e) (e1 : e ≤ τ) (t1 : τ ≤ T) (z : ∀ r, 1 + τ - e ≤ r → R r = 0) (σ : ℝ) :
    R 1 ^ 2 + 2 * (σ * R 1) - tp a b τ * σ ^ 2 ≤ ∫ r in Set.Ioi 1, r ^ 2 * (deriv R r ^ 2 - k * R r ^ 2) := by
  obtain ⟨_, _, d⟩ := smd h
  --> left✝¹ : Continuous R;  left✝ : Continuous (deriv R);  d : ∀ (r : ℝ), HasDerivAt R (deriv R r) r
  have le : 1 ≤ 1 + τ - e := by linarith
  rw [setIntegral_eq_of_subset_of_forall_diff_eq_zero (s := .Ioc 1 (1 + τ - e)) measurableSet_Ioi Set.Ioc_subset_Ioi_self fun r m => by
    --> r : ℝ;  m : r ∈ Set.Ioi 1 \ Set.Ioc 1 (1 + τ - e)  ⊢ r ^ 2 * (deriv R r ^ 2 - k * R r ^ 2) = 0
    have l : 1 + τ - e < r := not_le.1 fun h => m.2 ⟨m.1, h⟩
    have : R =ᶠ[nhds r] fun _ => 0 := (lt_mem_nhds l).mono fun y k => z y k.le
    --> this : R =ᶠ[nhds r] fun x => 0
    simp [this.deriv_eq, z r l.le], ← intervalIntegral.integral_of_le le]
  --> ⊢ R 1 ^ 2 + 2 * (σ * R 1) - tp a b τ * σ ^ 2 ≤ ∫ (x : ℝ) in 1..1 + τ - e, x ^ 2 * (deriv R x ^ 2 - k * R x ^ 2)
  have P {t} (h : 0 < t) : 0 < tp a b t := by unfold tp; /-> ⊢ 0 < t + a * t ^ 3 + b * t ^ 5 -/ positivity
  have D (r) (m : r ≤ 1 + τ - e) : HasDerivAt (fun r => -(r * R r ^ 2 + (r * R r) ^ 2 / tp a b (1 + τ - r))) (-(R r ^ 2 + 2 * r * R r * deriv R r + 2 * (r * R r / tp a b (1 + τ - r)) * (R r + r * deriv R r) + (r * R r / tp a b (1 + τ - r)) ^ 2 * (1 + 3 * a * (1 + τ - r) ^ 2 + 5 * b * (1 + τ - r) ^ 4))) r := by
    have i := hasDerivAt_id' r; have j := i.const_sub (1 + τ); have p := P (t := 1 + τ - r) (by linarith)
    --> i : HasDerivAt (fun x => x) 1 r;  j : HasDerivAt (fun x => 1 + τ - x) (-1) r
    --> p : 0 < tp a b (1 + τ - r)
    have t : HasDerivAt (fun r => tp a b (1 + τ - r)) _ r := (j.fun_add ((j.fun_pow 3).const_mul a)).fun_add ((j.fun_pow 5).const_mul b)
    --> t : HasDerivAt (fun r => tp a b (1 + τ - r)) (-1 + a * (↑3 * (1 + τ - r) ^ (3 - 1) * -1) + b * (↑5 * (1 + τ - r) ^ (5 - 1) * -1)) r
    exact ((i.fun_mul ((d r).fun_pow 2)).fun_add (((i.fun_mul (d r)).fun_pow 2).fun_div t p.ne')).fun_neg.congr_deriv (by push_cast; /-> ⊢ -(1 * R r ^ 2 + r * (2 * R r ^ 1 * deriv R r) + (2 * (r * R r) ^ 1 * (1 * R r + r * deriv R r) * tp a b (1 + τ - r) - (r * R r) ^ 2 * (-1 + a * (3 * (1 + τ - r) ^ 2 * -1) + b * (5 * (1 + τ - r) ^ 4 * -1))) / tp a b (1 + τ - r) ^ 2) = -… -/ field)
  refine le_trans ?_ (intervalIntegral.sub_le_integral_of_hasDeriv_right_of_le le (fun r m => (D r m.2).continuousAt.continuousWithinAt) (fun r m => (D r m.2.le).hasDerivWithinAt) (Continuous.integrableOn_Icc (by fun_prop)) fun r m => ?_)
  --> ⊢ … ≤ -((1 + τ - e) * R (1 + τ - e) ^ 2 + ((1 + τ - e) * R (1 + τ - e)) ^ 2 / tp a b (1 + τ - (1 + τ - e))) - -(1 * R 1 ^ 2 + (1 * R 1) ^ 2 / tp a b (1 + τ - 1))
  · have p := P (e0.trans_le e1)
    --> p : 0 < tp a b τ
    simp only [z _ le_rfl, add_sub_cancel_left]; rw [← sub_nonneg]
    --> ⊢ 0 ≤ -((1 + τ - e) * 0 ^ 2 + ((1 + τ - e) * 0) ^ 2 / tp a b (1 + τ - (1 + τ - e))) - -(1 * R 1 ^ 2 + (1 * R 1) ^ 2 / tp a b τ) - (R 1 ^ 2 + 2 * (σ * R 1) - tp a b τ * σ ^ 2)
    exact le_of_le_of_eq (by positivity : 0 ≤ (R 1 - tp a b τ * σ) ^ 2 / tp a b τ) (by field)
  --> r : ℝ;  m : r ∈ Set.Ioo 1 (1 + τ - e)
  --> ⊢ -(R r ^ 2 + 2 * r * R r * deriv R r + 2 * (r * R r / tp a b (1 + τ - r)) * (R r + r * deriv R r) + (r * R r / tp a b (1 + τ - r)) ^ 2 * (1 + 3 * a * (1 + τ - r) ^ 2 + 5 * b * (1 + τ - r) ^ 4)) ≤ r ^ 2 * (deriv R r ^ 2 - k * R r ^ 2)
  have t0 : 0 < 1 + τ - r := by linarith [m.2]
  have t2 : 1 + τ - r ≤ T := by linarith [m.1]
  generalize 1 + τ - r = t at *
  --> t : ℝ;  t0 : 0 < t;  t2 : t ≤ T
  --> ⊢ -(R r ^ 2 + 2 * r * R r * deriv R r + 2 * (r * R r / tp a b t) * (R r + r * deriv R r) + (r * R r / tp a b t) ^ 2 * (1 + 3 * a * t ^ 2 + 5 * b * t ^ 4)) ≤ …
  have K : k * tp a b t ^ 2 ≤ 3 * a * t ^ 2 + 5 * b * t ^ 4 := by
    have : 3 * a * ((a + b * t ^ 2) * (2 + (a + b * t ^ 2) * t ^ 2)) ≤ 5 * b := le_trans (by gcongr) kb
    grw [ka]; unfold tp; /-> ⊢ 3 * a * (t + a * t ^ 3 + b * t ^ 5) ^ 2 ≤ 3 * a * t ^ 2 + 5 * b * t ^ 4 -/ linear_combination t ^ 4 * this
  have w := div_mul_cancel₀ (r * R r) (P t0).ne'
  --> w : r * R r / tp a b t * tp a b t = r * R r
  generalize r * R r / tp a b t = v at *
  --> v : ℝ;  w : v * tp a b t = r * R r
  --> ⊢ -(R r ^ 2 + 2 * r * R r * deriv R r + 2 * v * (R r + r * deriv R r) + v ^ 2 * (1 + 3 * a * t ^ 2 + 5 * b * t ^ 4)) ≤ …
  linear_combination sq_nonneg (R r + r * deriv R r + v) + v ^ 2 * K - k * (v * tp a b t + r * R r) * w
lemma cres {u : Space → ℝ} (t : Test u) {a b k α δ e : ℝ} {n : Space} (n1 : ‖n‖ = 1) (d0 : 0 ≤ δ) (a0 : 0 ≤ a) (b0 : 0 ≤ b) (ka : k ≤ 3 * a) (kb : 3 * a * ((a + b * (α + δ) ^ 2) * (2 + (a + b * (α + δ) ^ 2) * (α + δ) ^ 2)) ≤ 5 * b)
    (e0 : 0 < e) (e1 : e ≤ α - δ) (z : ∀ (r : ℝ) (ω : Space), ‖ω‖ = 1 → 1 + (α + δ * inner ℝ n ω) - e ≤ r → u (r • ω) = 0) {σ : Space → ℝ} (cs : Continuous σ) :
    SI (fun ω => u ω ^ 2 + 2 * (σ ω * u ω) - tp a b (α + δ * inner ℝ n ω) * σ ω ^ 2) ≤ ∫ x, (1 - χ x) * (gradSq u x - k * u x ^ 2) := by
  have := t.continuous; have := Sphere.continuous_pd t.1
  --> this✝ : Continuous u;  this : Continuous fun p => pd p.1 u p.2
  have cg : Continuous (gradSq u) := by have := fun v => (Harmonic.smooth_pd t.1 v).continuous; unfold gradSq; /-> this : ∀ (v : Space), Continuous (pd v u)  ⊢ Continuous fun x => ∑ k, pd (unit k) u x ^ 2 -/ fun_prop
  obtain ⟨ρ, far⟩ := PartialWave.far t.2 0
  --> ρ : ℝ
  --> far : ∀ (r : ℝ) (ω : Space), ρ < |r| → ‖ω‖ = 1 → u (0 + r • ω) = 0 ∧ ∀ (v : Space), pd v u (0 + r • ω) = 0
  simp only [zero_add] at far
  --> far : ∀ (r : ℝ) (ω : Space), ρ < |r| → ‖ω‖ = 1 → u (r • ω) = 0 ∧ ∀ (v : Space), pd v u (r • ω) = 0
  have li : LocallyIntegrable fun r : ℝ => if 1 < r then r ^ 2 else 0 := (continuous_pow 2).locallyIntegrable.indicator measurableSet_Ioi
  have I := PartialWave.integrable_polar li ρ (F := fun p => pd p.2 u (p.1 • p.2) ^ 2 - k * u (p.1 • p.2) ^ 2) (by fun_prop) fun r ω h w => by simp [far r ω h w]
  --> I : Integrable (fun p => (if 1 < p.1 then p.1 ^ 2 else 0) * (pd p.2 u (p.1 • p.2) ^ 2 - k * u (p.1 • p.2) ^ 2)) Sphere.polar
  have J := PartialWave.integrable_polar li ρ (F := fun p => gradSq u (p.1 • p.2) - k * u (p.1 • p.2) ^ 2) (by fun_prop) fun r ω h w => by simp [gradSq, far r ω h w]
  --> J : Integrable (fun p => (if 1 < p.1 then p.1 ^ 2 else 0) * (gradSq u (p.1 • p.2) - k * u (p.1 • p.2) ^ 2)) Sphere.polar
  have ae : ∀ᵐ p ∂Sphere.polar, 0 < p.1 ∧ ‖p.2‖ = 1 := (Measure.quasiMeasurePreserving_fst.ae (ae_restrict_mem measurableSet_Ioi)).and (Measure.quasiMeasurePreserving_snd.ae Sphere.ae_norm)
  rw [Sphere.integral_eq (Integrable.aestronglyMeasurable (by fun_prop))]
  --> ⊢ … ≤ ∫ (p : ℝ × Space), p.1 ^ 2 * ((1 - χ (p.1 • p.2)) * (gradSq u (p.1 • p.2) - k * u (p.1 • p.2) ^ 2)) ∂Sphere.polar
  refine le_trans ?_ ((integral_mono_ae I J (ae.mono fun p h => ?_)).trans_eq (integral_congr_ae (ae.mono fun p h => ?_)))
  --> ⊢ … ≤ ∫ (x : ℝ × Space), (if 1 < x.1 then x.1 ^ 2 else 0) * (pd x.2 u (x.1 • x.2) ^ 2 - k * u (x.1 • x.2) ^ 2) ∂Sphere.polar
  · rw [integral_prod_symm _ I]
    --> ⊢ … ≤ ∫ (y : Space), ∫ (x : ℝ) in Set.Ioi 0, (if 1 < (x, y).1 then (x, y).1 ^ 2 else 0) * (pd (x, y).2 u ((x, y).1 • (x, y).2) ^ 2 - k * u ((x, y).1 • (x, y).2) ^ 2) ∂solidAngle
    refine integral_mono_ae (integrable_solidAngle (by unfold tp; fun_prop)) I.integral_prod_right (Sphere.ae_norm.mono fun ω w => ?_)
    --> ω : Space;  w : ‖ω‖ = 1  ⊢ (fun ω => …) ω ≤ (fun y => …) ω
    obtain ⟨m1, m2⟩ := ip_mem n1 w
    --> m1 : -1 ≤ inner ℝ n ω;  m2 : inner ℝ n ω ≤ 1
    have := ray (R := fun r => u (r • ω)) (t.1.comp (by fun_prop)) a0 b0 ka kb e0 (by nlinarith only [m1, d0, e1]) (by nlinarith only [m2, d0]) (fun r => z r ω w) (σ ω)
    --> this : u (1 • ω) ^ 2 + 2 * (σ ω * u (1 • ω)) - tp a b (α + δ * inner ℝ n ω) * σ ω ^ 2 ≤ ∫ (r : ℝ) in Set.Ioi 1, r ^ 2 * (deriv (fun r => u (r • ω)) r ^ 2 - k * u (r • ω) ^ 2)
    have d (r) := (PartialWave.hasDerivAt_ray t.1 0 ω r).deriv
    --> d : ∀ (r : ℝ), deriv (fun r => u (0 + r • ω)) r = pd ω u (0 + r • ω)
    simp only [zero_add] at d; simp only [one_smul, d] at this
    --> d : ∀ (r : ℝ), deriv (fun r => u (r • ω)) r = pd ω u (r • ω)
    --> this : u ω ^ 2 + 2 * (σ ω * u ω) - … ≤ ∫ (r : ℝ) in Set.Ioi 1, r ^ 2 * (pd ω u (r • ω) ^ 2 - k * u (r • ω) ^ 2)
    refine this.trans_eq ?_
    --> ⊢ ∫ (r : ℝ) in Set.Ioi 1, r ^ 2 * (pd ω u (r • ω) ^ 2 - k * u (r • ω) ^ 2) = …
    rw [show Set.Ioi (1:ℝ) = .Ioi 0 ∩ .Ioi 1 by simp, ← setIntegral_indicator measurableSet_Ioi]; /-> ⊢ ∫ (x : ℝ) in Set.Ioi 0, (Set.Ioi 1).indicator (fun r => …) x = … -/ simp [Set.indicator]
  --> p : ℝ × Space;  h : 0 < p.1 ∧ ‖p.2‖ = 1
  --> ⊢ (fun p => (if 1 < p.1 then p.1 ^ 2 else 0) * (pd p.2 u (p.1 • p.2) ^ 2 - k * u (p.1 • p.2) ^ 2)) p ≤ (fun p => (if 1 < p.1 then p.1 ^ 2 else 0) * …) p
  · refine mul_le_mul_of_nonneg_left (sub_le_sub_right ?_ _) (by positivity)
    --> ⊢ pd p.2 u (p.1 • p.2) ^ 2 ≤ gradSq u (p.1 • p.2)
    rw [Sphere.pd_eq_sum]; refine (sum_mul_sq_le_sq_mul_sq _ _ _).trans_eq ?_
    --> ⊢ (∑ i, p.2.ofLp i ^ 2) * ∑ i, pd (unit i) u (p.1 • p.2) ^ 2 = gradSq u (p.1 • p.2)
    rw [Fin.sum_univ_three, ← Sphere.norm_sq, h.2]; /-> ⊢ 1 ^ 2 * ∑ i, pd (unit i) u (p.1 • p.2) ^ 2 = gradSq u (p.1 • p.2) -/ simp [gradSq]
  --> p : ℝ × Space;  h : 0 < p.1 ∧ ‖p.2‖ = 1
  --> ⊢ (fun x => (if 1 < x.1 then x.1 ^ 2 else 0) * (gradSq u (x.1 • x.2) - k * u (x.1 • x.2) ^ 2)) p = (fun p => …) p
  · simp only [χ, nsm h.1 h.2, ← not_lt]; /-> ⊢ (if 1 < p.1 then p.1 ^ 2 else 0) * … = p.1 ^ 2 * ((1 - if ¬1 < p.1 then 1 else 0) * (gradSq u (p.1 • p.2) - k * u (p.1 • p.2) ^ 2)) -/ split_ifs <;> simp
end CH
end
end

-- Module Sys
section
noncomputable section
namespace CH
open QM Finset Numerics Real
def VN (s : ℝ) (o : ℕ) (x : Space) := ∑ j ∈ range 6, nz j / ‖x - XS s o j‖
@[fun_prop] lemma VN_w (s o) : Weight (VN s o) := by unfold VN; /-> ⊢ Weight fun x => ∑ j ∈ range 6, nz j / ‖x - XS s o j‖ -/ fun_prop
def Sy0 (s : ℝ) (o : ℕ) : Particles 9 := ⟨fun _ => 1, fun x => s * coulomb ((List.range 6).map fun j => (nz j, XS s o j)) x + s ^ 2 * enuc, Pauli 5⟩
def Sys (s : ℝ) (o : ℕ) (R : ℝ) := (Sy0 s o).confine {x | ‖s • x + NX o‖ < R}
lemma Sys_p (s o R x) : (Sys s o R).potential x = s * (∑ i, ∑ j ∈ Iio i, 1 / ‖x i - x j‖ - ∑ i, VN s o (x i)) + s ^ 2 * enuc := by
  simp only [Sys, Sy0, Particles.confine, Particles.restrict, coulomb, List.map_map, sum_sub_distrib]; /-> ⊢ s * (∑ x_1, ∑ j < x_1, 1 / ‖x x_1 - x j‖ - ∑ x_1, (List.map ((fun n => n.1 / ‖x x_1 - n.2‖) ∘ fun j => (nz j, XS s o j)) (List.range 6)).sum) + s ^ 2 * enuc = s * (∑ x_1, ∑ j < x_1, 1 / ‖x x_1 - x j‖ - ∑ i, VN s o (x i)) + s ^ 2 * enuc -/ rfl
def EE (R : ℝ) := ((molecule 9 5 nuclei).confine {r | ‖r‖ < R}).groundEnergy
lemma Sys_e {s} (h : 0 < s) (o R) : (Sys s o R).groundEnergy = s ^ 2 * EE R := by
  have n : nuclei = nucleiOf 6 nz nx := by simp [nuclei, nucleiOf, List.range, List.range.loop, nz, nx, pick]
  refine groundEnergy_similarity (.refl ℝ _) (NX o) h rfl (fun x => ?_) fun ψ c c0 => and_congr (pauli_similarity _ _ h 5 ψ c c0) ?_
  --> x : Fin 9 → Space
  --> ⊢ (Sys s o R).potential x = s ^ 2 * ((molecule 9 5 nuclei).confine {r | ‖r‖ < R}).potential fun i => s • (LinearIsometryEquiv.refl ℝ Space) (x i) + NX o
  · rw [Sys_p]; change _ = s ^ 2 * (coulomb nuclei (fun i => s • x i + NX o) + nuclearRepulsion nuclei)
    --> ⊢ s * (∑ i, ∑ j < i, 1 / ‖x i - x j‖ - ∑ i, VN s o (x i)) + s ^ 2 * enuc = s ^ 2 * ((coulomb nuclei fun i => s • x i + NX o) + nuclearRepulsion nuclei)
    rw [n, nuclearRepulsion_nucleiOf, mul_add]; congr 1
    --> ⊢ … = s ^ 2 * coulomb (nucleiOf 6 nz nx) fun i => s • x i + NX o
    have e (y : Space) (j) : s • y + NX o - !₂[nx j 0, nx j 1, nx j 2] = s • (y - XS s o j) := by rw [XS, smul_sub, smul_inv_smul₀ h.ne', ← NX]; /-> ⊢ s • y + NX o - NX j = s • y - (NX j - NX o) -/ abel
    simp only [coulomb, sum_nucleiOf, e, add_sub_add_right_eq_sub, ← smul_sub, norm_smul, Real.norm_of_nonneg h.le, sum_sub_distrib, VN, div_mul_eq_div_div_swap, ← sum_div _ _ s]; /-> ⊢ s * (∑ i, ∑ j < i, 1 / ‖x i - x j‖ - ∑ i, ∑ j ∈ range 6, nz j / ‖x i - XS s o j‖) = s ^ 2 * ((∑ i, ∑ i_1 < i, 1 / ‖x i - x i_1‖) / s - (∑ i, ∑ i_1 ∈ range 6, nz i_1 / ‖x i - XS s o i_1‖) / s) -/ field
  --> ψ : (Fin 9 → Space) → ℝ;  c : ℝ;  c0 : c > 0
  --> ⊢ ((fun ψ => ∀ (x : Fin 9 → Space), ψ x ≠ 0 → ∀ (i : Fin 9), x i ∈ {x | ‖s • x + NX o‖ < R}) fun x => c * ψ fun i => s • (LinearIsometryEquiv.refl ℝ Space) (x i) + NX o) ↔ (fun ψ => ∀ (x : Fin 9 → Space), ψ x ≠ 0 → ∀ (i : Fin 9), x i ∈ {r | ‖r‖ < R}) ψ
  · refine ⟨fun H x n i => ?_, fun H x n i => H _ (right_ne_zero_of_mul n) i⟩
    --> H : (fun ψ => ∀ (x : Fin 9 → Space), ψ x ≠ 0 → ∀ (i : Fin 9), x i ∈ {x | ‖s • x + NX o‖ < R}) fun x => c * ψ fun i => s • (LinearIsometryEquiv.refl ℝ Space) (x i) + NX o
    --> x : Fin 9 → Space;  n : ψ x ≠ 0;  i : Fin 9  ⊢ x i ∈ {r | ‖r‖ < R}
    simpa [h.ne'] using H (fun i => s⁻¹ • (x i - NX o)) (by simpa [h.ne', c0.ne'] using n) i
lemma Sys_r {s o R} (h : 0 < s) (r : ‖NX o‖ < R) : Regular (Sys s o R) := by
  have g : Regular (Sy0 s o) := Mild.regular (by simp only [Sy0]; fun_prop) (fun _ => one_pos) (sector_pauli 5)
  obtain ⟨ψ, t, p, z⟩ := (sector_pauli (N := 9) 5).nonzero
  --> ψ : Config 9 → ℝ;  t : Test ψ;  p : Pauli 5 ψ;  z : 0 < ∫ (x : Config 9), ψ x ^ 2
  obtain ⟨B, b0, b⟩ := t.2.isBounded.exists_pos_norm_lt
  --> B : ℝ;  b0 : B > 0;  b : ∀ x ∈ tsupport ψ, ‖x‖ < B
  have r0 := sub_pos.2 r
  --> r0 : 0 < R - ‖NX o‖
  have k : 0 < s * B / (R - ‖NX o‖) := by positivity
  refine g.restrict (Test.admits ((similarity (.refl ℝ _) 0 k ψ).2.1 t) ⟨?_, fun x n i => ?_⟩) ?_ fun t f g _ _ a b x n => ?_
  --> ⊢ (Sy0 s o).Allowed fun x => ψ fun i => (s * B / (R - ‖NX o‖)) • (LinearIsometryEquiv.refl ℝ Space) (x i) + 0
  · have := (pauli_similarity (.refl ℝ _) 0 k 5 ψ 1 one_pos).2 p; simp only [one_mul] at this; /-> this : Pauli 5 fun x => ψ fun i => (s * B / (R - ‖NX o‖)) • (LinearIsometryEquiv.refl ℝ Space) (x i) + 0 -/ exact this
  --> x : Fin 9 → Space
  --> n : (fun x => ψ fun i => (s * B / (R - ‖NX o‖)) • (LinearIsometryEquiv.refl ℝ Space) (x i) + 0) x ≠ 0
  --> i : Fin 9  ⊢ x i ∈ {x | ‖s • x + NX o‖ < R}
  · have := (norm_le_pi_norm _ i).trans_lt (b _ (subset_tsupport _ n))
    --> this : ‖(s * B / (R - ‖NX o‖)) • (LinearIsometryEquiv.refl ℝ Space) (x i) + 0‖ < B
    simp only [add_zero, norm_smul, Real.norm_of_nonneg k.le, LinearIsometryEquiv.norm_map] at this
    --> this : s * B / (R - ‖NX o‖) * ‖x i‖ < B
    refine (norm_add_le _ _).trans_lt ?_
    --> ⊢ ‖s • x i‖ + ‖NX o‖ < R
    rw [norm_smul, Real.norm_of_nonneg h.le]; field_simp at this; /-> this : s * ‖x i‖ < R - ‖NX o‖  ⊢ s * ‖x i‖ + ‖NX o‖ < R -/ linarith
  --> ⊢ 0 < ∫ (x : Config 9), (ψ fun i => (s * B / (R - ‖NX o‖)) • (LinearIsometryEquiv.refl ℝ Space) (x i) + 0) ^ 2
  · rw [(similarity (.refl ℝ _) 0 k fun x => ψ x ^ 2).1]; /-> ⊢ 0 < (∫ (x : Config 9), ψ x ^ 2) / (s * B / (R - ‖NX o‖)) ^ (9 * 3) -/ positivity
  --> t : ℝ;  f g : Config 9 → ℝ;  x✝¹ : Test f;  x✝ : Test g
  --> a : ∀ (x : Fin 9 → Space), f x ≠ 0 → ∀ (i : Fin 9), x i ∈ {x | ‖s • x + NX o‖ < R}
  --> b : ∀ (x : Fin 9 → Space), g x ≠ 0 → ∀ (i : Fin 9), x i ∈ {x | ‖s • x + NX o‖ < R};  x : Fin 9 → Space
  --> n : (fun x => t * f x + g x) x ≠ 0  ⊢ ∀ (i : Fin 9), x i ∈ {x | ‖s • x + NX o‖ < R}
  · by_cases e : f x = 0; exact b x (by simpa [e] using n); /-> e : ¬f x = 0 -/ exact a x e
end CH
end
end

-- Module Cid
section
noncomputable section
namespace CH
open QM Finset Numerics Real
namespace W
abbrev V := CI.Vec
abbrev O := Fin 9
abbrev U := Fin UV
def d (x y : V) : ℝ := CI.dot (9 + UV) x y
def h (i : O) := CI.cre i
def H (i : O) := CI.ann i
def b (a : U) := CI.ann (9 + a)
def B (a : U) := CI.cre (9 + a)
def P : V := CI.basis (range 9)
def t (i j : O) (a c : U) := tt i j a c
lemma t1 (i j a c) : t i j a c = -t j i a c := by unfold t tt; /-> ⊢ (if ↑i % 2 + ↑j % 2 + ↑a % 2 + ↑c % 2 = 2 then tdata ↑i ↑j ↑a ↑c - tdata ↑j ↑i ↑a ↑c - tdata ↑i ↑j ↑c ↑a + tdata ↑j ↑i ↑c ↑a else 0) = -if ↑j % 2 + ↑i % 2 + ↑a % 2 + ↑c % 2 = 2 then tdata ↑j ↑i ↑a ↑c - tdata ↑i ↑j ↑a ↑c - tdata ↑j ↑i ↑c ↑a + tdata ↑i ↑j ↑c ↑a else 0 -/ split_ifs <;> first | omega | ring
lemma t2 (i j a c) : t i j a c = -t i j c a := by unfold t tt; /-> ⊢ (if ↑i % 2 + ↑j % 2 + ↑a % 2 + ↑c % 2 = 2 then tdata ↑i ↑j ↑a ↑c - tdata ↑j ↑i ↑a ↑c - tdata ↑i ↑j ↑c ↑a + tdata ↑j ↑i ↑c ↑a else 0) = -if ↑i % 2 + ↑j % 2 + ↑c % 2 + ↑a % 2 = 2 then tdata ↑i ↑j ↑c ↑a - tdata ↑j ↑i ↑c ↑a - tdata ↑i ↑j ↑a ↑c + tdata ↑j ↑i ↑a ↑c else 0 -/ split_ifs <;> first | omega | ring
lemma kk {n} (i j : Fin n) : kdo i j = if i = j then 1 else 0 := by simp [kdo, Fin.ext_iff]
variable {x y : V} {i j k l : O} {a c e f : U}
@[simp] lemma bB : b a (B c x) = kdo a c • x - B c (b a x) := by simp [b, B, CI.ann_cre, kdo]
@[simp] lemma hH : h i (H j x) = kdo i j • x - H j (h i x) := by simp [h, H, CI.ann_cre, kdo, eq_comm]
@[simp] lemma bH : b a (H j x) = -H j (b a x) := CI.ann_ann ..
@[simp] lemma hB : h i (B a x) = -B a (h i x) := CI.cre_cre ..
lemma bh : b a (h i x) = -h i (b a x) := by rw [b, h, CI.ann_cre, if_neg (by omega), zero_sub]
@[simp] lemma bP : b a P = 0 := by simp [b, P, CI.ann_basis]
@[simp] lemma hP : h i P = 0 := by rw [h, P, CI.cre_basis, if_pos (mem_range.2 i.2)]
lemma dc (x y) : d x y = d y x := CI.dot_comm ..
lemma dB : d (B a x) y = d x (b a y) := CI.dot_cre (by omega) ..
lemma dH : d (H i x) y = d x (h i y) := by rw [dc, dc x]; /-> ⊢ d y ((H i) x) = d ((h i) y) x -/ exact (CI.dot_cre (by omega) ..).symm
@[simp] lemma d1 {z} : d (x + y) z = d x z + d y z := by simp [d]
@[simp] lemma d2 {z} : d z (x + y) = d z x + d z y := by simp [d]
@[simp] lemma d3 {z} : d (x - y) z = d x z - d y z := by simp [d]
@[simp] lemma d4 {z} : d z (x - y) = d z x - d z y := by simp [d]
@[simp] lemma d5 {r : ℝ} : d (r • x) y = r * d x y := by simp [d]
@[simp] lemma d6 {r : ℝ} : d x (r • y) = r * d x y := by simp [d]
@[simp] lemma d7 : d (-x) y = -d x y := by simp [d]
@[simp] lemma d8 : d x (-y) = -d x y := by simp [d]
@[simp] lemma d9 : d 0 y = 0 := by simp [d]
@[simp] lemma d0 : d x 0 = 0 := by simp [d]
@[simp] lemma ds {ι} {s : Finset ι} {f : ι → V} : d (∑ i ∈ s, f i) y = ∑ i ∈ s, d (f i) y := by simp [d]
@[simp] lemma dt {ι} {s : Finset ι} {f : ι → V} : d y (∑ i ∈ s, f i) = ∑ i ∈ s, d y (f i) := by simp [d]
@[simp] lemma PB : d P (B a x) = 0 := by rw [dc, dB]; /-> ⊢ d x ((b a) P) = 0 -/ simp
@[simp] lemma PH : d P (H i x) = 0 := by rw [dc, dH]; /-> ⊢ d x ((h i) P) = 0 -/ simp
@[simp] lemma PP : d P P = 1 := by rw [d, P, CI.dot_basis (range_mono (by omega))]; /-> ⊢ CI.basis (range 9) (range 9) = 1 -/ simp [CI.basis]
def v : V := P + ∑ i, ∑ j, ∑ a, ∑ c, t i j a c • B a (B c (H j (H i P)))
lemma col {n} (T : Fin n → Fin n → ℝ) (an : ∀ i j, T i j = -T j i) (k : Fin n) (w : Fin n → V) (z : Fin n → Fin n → V) (e : ∀ i j, z i j = kdo k i • w j - kdo k j • w i) : ∑ i, ∑ j, T i j • z i j = ∑ j, (2 * T k j) • w j := by
  simp [e, kk, smul_sub, sum_sub_distrib, fun i => an i k, two_mul, add_smul, sum_add_distrib]
lemma X1 (e) : b e v = ∑ i, ∑ j, ∑ f, (2 * t i j e f) • B f (H j (H i P)) := by
  simp only [v, map_add, bP, zero_add, map_sum, map_smul]; sc; sc; /-> x✝³ : O;  x✝² : x✝³ ∈ univ;  x✝¹ : O;  x✝ : x✝¹ ∈ univ  ⊢ ∑ x, ∑ x_1, t x✝³ x✝¹ x x_1 • (b e) ((B x) ((B x_1) ((H x✝¹) ((H x✝³) P)))) = ∑ f, (2 * t x✝³ x✝¹ e f) • (B f) ((H x✝¹) ((H x✝³) P)) -/ exact col _ (t2 _ _) e _ _ (by simp)
lemma X2 (e f) : b f (b e v) = ∑ i, ∑ j, (2 * t i j e f) • H j (H i P) := by simp [X1, kk]
lemma X4 (i j e f) : h i (h j (b f (b e v))) = (4 * t i j e f) • P := by
  simp [X2, smul_sub, sum_sub_distrib, -Fin.sum_univ_succ]; simp [kk, t1 j i]; /-> ⊢ (2 * t i j e f) • P + (2 * t i j e f) • P = (4 * t i j e f) • P -/ module
lemma Y1 (k) : h k v = ∑ i, ∑ a, ∑ c, (2 * t i k a c) • B a (B c (H i P)) := by
  simp [v, smul_sub, sum_sub_distrib]; /-> ⊢ ∑ x, ∑ x_1, ∑ x_2, ∑ x_3, t x x_1 x_2 x_3 • kdo ↑k ↑x_1 • (B x_2) ((B x_3) ((H x) P)) - ∑ x, ∑ x_1, ∑ x_2, ∑ x_3, t x x_1 x_2 x_3 • kdo ↑k ↑x • (B x_2) ((B x_3) ((H x_1) P)) = … -/ simp [kk, t1 k, two_mul, add_smul, sum_add_distrib]
lemma Y2 (k l) : h l (h k v) = ∑ a, ∑ c, (2 * t l k a c) • B a (B c P) := by simp [Y1]; /-> ⊢ ∑ x, ∑ x_1, ∑ x_2, (2 * t x k x_1 x_2) • kdo ↑l ↑x • (B x_1) ((B x_2) P) = … -/ simp [kk]
lemma Z1 (k e) : h k (b e v) = ∑ i, ∑ f, (-4 * t i k e f) • B f (H i P) := by
  rw [← neg_neg (h k _), ← bh, Y1]; simp only [map_sum, map_smul, ← sum_neg_distrib (s := (univ : Finset O))]; refine sum_congr rfl fun i _ => ?_
  --> i : O;  x✝ : i ∈ univ
  --> ⊢ -∑ x, ∑ x_1, (2 * t i k x x_1) • (b e) ((B x) ((B x_1) ((H i) P))) = ∑ f, (-4 * t i k e f) • (B f) ((H i) P)
  rw [col (fun a c => 2 * t i k a c) (fun a c => by rw [t2]; ring) e (fun f => B f (H i P)) _ (by simp), ← sum_neg_distrib]; sc; /-> x✝¹ : Fin UV;  x✝ : x✝¹ ∈ univ  ⊢ -((2 * (2 * t i k e x✝¹)) • (B x✝¹) ((H i) P)) = (-4 * t i k e x✝¹) • (B x✝¹) ((H i) P) -/ module
lemma Pv : d P v = 1 := by simp [v]
macro "fin" : tactic => `(tactic| (simp only [Finset.sum_range, ds, d5, dB, dH, bh, map_neg, neg_neg, d8, X4, d6, PP, t]; rs))
lemma vv : d v v = cnorm := by nth_rw 1 [v]; rw [d1, Pv, cnorm]; congr 1; /-> ⊢ d (∑ i, ∑ j, ∑ a, ∑ c, t i j a c • (B a) ((B c) ((H j) ((H i) P)))) v = 4 * ∑ i ∈ range 9, ∑ j ∈ range 9, ∑ a ∈ range UV, ∑ b ∈ range UV, tt i j a b * tt i j a b -/ fin
lemma bb : d (b e v) (b f v) = gvv e f := by rw [X1 e, gvv]; /-> ⊢ d (∑ i, ∑ j, ∑ f, (2 * t i j e f) • (B f) ((H j) ((H i) P))) ((b f) v) = 8 * ∑ i ∈ range 9, ∑ j ∈ range 9, ∑ f_1 ∈ range UV, tt i j (↑e) f_1 * tt i j (↑f) f_1 -/ fin
lemma hh : d (h i v) (h j v) = ghh i j := by rw [Y1 i, ghh]; /-> ⊢ d (∑ i_1, ∑ a, ∑ c, (2 * t i_1 i a c) • (B a) ((B c) ((H i_1) P))) ((h j) v) = 8 * ∑ i_1 ∈ range 9, ∑ a ∈ range UV, ∑ b ∈ range UV, tt i_1 (↑i) a b * tt i_1 (↑j) a b -/ fin
lemma dHH : d (H i x) (H j y) = kdo i j * d x y - d (h j x) (h i y) := by
  rw [dH, hH, d4, d6, dc x (H _ _), dH, dc (h i y)]
lemma dH' : d x (H i y) = d (h i x) y := by rw [dc, dH, dc]
lemma g4 : d (b c (b a v)) (b f (b e v)) = gvvvv a c e f := by rw [X2 a, gvvvv]; /-> ⊢ d (∑ i, ∑ j, (2 * t i j a c) • (H j) ((H i) P)) ((b f) ((b e) v)) = 8 * ∑ i ∈ range 9, ∑ j ∈ range 9, tt i j ↑a ↑c * tt i j ↑e ↑f -/ fin
lemma g0 : d (H j (H i v)) (H l (H k v)) = goooo i j k l := by
  have : d (h k (h l v)) (h i (h j v)) = 8 * ∑ a ∈ range UV, ∑ c ∈ range UV, tt k l a c * tt i j a c := by rw [Y2 l k]; /-> ⊢ d (∑ a, ∑ c, (2 * t k l a c) • (B a) ((B c) P)) ((h i) ((h j) v)) = … -/ fin
  simp only [dHH, hH, d3, d4, d5, d6, this]; simp only [dH, dH', vv, hh, goooo]; ring
lemma g2 : d (b e (H k v)) (b f (H l v)) = govov k e l f := by
  simp only [bH, d7, d8, neg_neg, dHH, bb, govov]; congr 1; rw [Z1 l e]; /-> ⊢ d (∑ i, ∑ f, (-4 * t i l e f) • (B f) ((H i) P)) ((h k) ((b f) v)) = 16 * ∑ i ∈ range 9, ∑ f_1 ∈ range UV, tt i (↑l) (↑e) f_1 * tt i (↑k) (↑f) f_1 -/ fin
lemma g2' : d (H j (H i v)) (b f (b e v)) = 4 * tt i j e f := by rw [dH, dH, X4, d6, dc, Pv, mul_one, t]
lemma o1 : d (b e v) (H k v) = 0 := by simp [X1, dB, dH]
lemma o2 : d (b e (H k v)) (H j (H i v)) = 0 := by simp only [bH, X1, d7, dH, ds, d5, dB]; simp only [bh, bH, X1]; /-> ⊢ -∑ x, ∑ x_1, ∑ x_2, 2 * t x x_1 e x_2 * d P ((h x) ((h x_1) (-(h k) (-(H j) (-(H i) (∑ i, ∑ j, ∑ f, (2 * t i j x_2 f) • (B f) ((H j) ((H i) P)))))))) = 0 -/ simp
lemma o3 : d (b f (b c v)) (b e (H k v)) = 0 := by rw [X2]; /-> ⊢ d (∑ i, ∑ j, (2 * t i j c f) • (H j) ((H i) P)) ((b e) ((H k) v)) = 0 -/ simp [X1, dH]
lemma cs {p} (l : p < 9 + UV) : (∃ i : O, p = i) ∨ ∃ a : U, p = 9 + a := by
  by_cases k : p < 9; exact .inl ⟨⟨p, k⟩, rfl⟩; /-> k : ¬p < 9 -/ exact .inr ⟨⟨p - 9, by omega⟩, by simp; /-> ⊢ p = 9 + (p - 9) -/ omega⟩
lemma eH : CI.ann i = H i := rfl
lemma eb : CI.ann (9 + a) = b a := rfl
lemma nl (n : ℕ) : ¬ 9 + n < 9 := by omega
lemma G1 {p q} (a : p < 9 + UV) (c : q < 9 + UV) : d (CI.ann p v) (CI.ann q v) = gam1 p q := by
  rcases cs a with ⟨i, rfl⟩ | ⟨i, rfl⟩ <;> rcases cs c with ⟨j, rfl⟩ | ⟨j, rfl⟩ <;>
  simp only [gam1, eH, eb, nl, Fin.is_lt, if_true, if_false, Nat.add_sub_cancel_left, dHH, vv, hh, bb, o1, dc (H _ _) (b _ _)]
lemma Hb : H j (b a x) = -b a (H j x) := by simp
lemma G2 {p q r s} (a : p < 9 + UV) (c : q < 9 + UV) (e : r < 9 + UV) (f : s < 9 + UV) : d (CI.ann r (CI.ann p v)) (CI.ann s (CI.ann q v)) = gam2 p r q s := by
  rcases cs a with ⟨i, rfl⟩ | ⟨i, rfl⟩ <;> rcases cs c with ⟨j, rfl⟩ | ⟨j, rfl⟩ <;> rcases cs e with ⟨k, rfl⟩ | ⟨k, rfl⟩ <;> rcases cs f with ⟨l, rfl⟩ | ⟨l, rfl⟩ <;>
  simp only [gam2, gamo, eH, eb, nl, Fin.is_lt, if_true, if_false, Nat.add_sub_cancel_left, Hb, d7, d8, g0, g2, g2', g4, o2, o3, neg_zero, dc (H _ (H _ _)) (b _ (H _ _)), dc (b _ (H _ _)) (b _ (b _ _)), dc (b _ (b _ _)) (H _ (H _ _))]
lemma v_mem : v ∈ CI.sector (9 + UV) (· % 2) 5 4 := by
  have p : P ∈ CI.sector (9 + UV) (· % 2) 5 4 := CI.basis_mem ⟨range_mono (by omega), by decide⟩
  have k (i j : O) (a c : U) (x : (9 + a.1) % 2 = j.1 % 2) (y : (9 + c.1) % 2 = i.1 % 2) : B a (B c (H j (H i P))) ∈ CI.sector (9 + UV) (· % 2) 5 4 := by
    have := CI.excite_mem (p := 9 + a) (q := j) (CI.excite_mem (p := 9 + c) (q := i) p (by omega) y) (by omega) x
    --> this : (CI.cre (9 + ↑a)) ((CI.ann ↑j) ((CI.cre (9 + ↑c)) ((CI.ann ↑i) P))) ∈ CI.sector (9 + UV) (fun x => x % 2) 5 4
    rwa [CI.ann_cre, if_neg (by omega), zero_sub, map_neg, neg_mem_iff] at this
  refine add_mem p (sum_mem fun i _ => sum_mem fun j _ => sum_mem fun a _ => sum_mem fun c _ => ?_)
  --> i : O;  x✝³ : i ∈ univ;  j : O;  x✝² : j ∈ univ;  a : U;  x✝¹ : a ∈ univ;  c : U;  x✝ : c ∈ univ
  --> ⊢ t i j a c • (B a) ((B c) ((H j) ((H i) P))) ∈ CI.sector (9 + UV) (fun x => x % 2) 5 4
  rw [t, tt]; split_ifs with e; swap; /-> e : ¬↑i % 2 + ↑j % 2 + ↑a % 2 + ↑c % 2 = 2  ⊢ 0 • (B a) ((B c) ((H j) ((H i) P))) ∈ CI.sector (9 + UV) (fun x => x % 2) 5 4 -/ simp
  --> e : ↑i % 2 + ↑j % 2 + ↑a % 2 + ↑c % 2 = 2
  --> ⊢ (tdata ↑i ↑j ↑a ↑c - tdata ↑j ↑i ↑a ↑c - tdata ↑i ↑j ↑c ↑a + tdata ↑j ↑i ↑c ↑a) • (B a) ((B c) ((H j) ((H i) P))) ∈ …
  apply Submodule.smul_mem
  --> ⊢ (B a) ((B c) ((H j) ((H i) P))) ∈ CI.sector (9 + UV) (fun x => x % 2) 5 4
  by_cases x : (9 + a.1) % 2 = j.1 % 2; /-> x : (9 + ↑a) % 2 = ↑j % 2 -/ exact k _ _ _ _ x (by omega)
  --> x : ¬(9 + ↑a) % 2 = ↑j % 2
  rw [B, B, CI.cre_cre, neg_mem_iff]; /-> ⊢ (CI.cre (9 + ↑c)) ((CI.cre (9 + ↑a)) ((H j) ((H i) P))) ∈ CI.sector (9 + UV) (fun x => x % 2) 5 4 -/ exact k _ _ _ _ (by omega) (by omega)
end W
end CH
end
end

-- Module Up
def Up.Facts : Prop :=
  (((1.8 : ℝ) < Numerics.«UR») ∧ ((((9 : ℕ) + Numerics.«UV») ≤ ((2 : ℕ) * Numerics.«UM»)) ∧ ((Numerics.«UL» ≤ (20 : ℕ)) ∧ ((0 : ℕ) < Numerics.«UN»)))) ∧
  (∀ «p» : ℕ, «p» < Numerics.«UM» → (((0 : ℝ) < (Numerics.«uW» «p» «p»)) ∧ (((Numerics.«uL» «p») ≤ Numerics.«UL») ∧ (((Numerics.«uN» «p») ≤ Numerics.«UN») ∧ (∀ «a» : ℕ, «a» < Numerics.«UA» → (∀ «n» : ℕ, «n» < Numerics.«UN» → (((«a» < ((Numerics.«uL» «p») * (Numerics.«uL» «p»))) ∧ («n» < (Numerics.«uN» «p»))) ∨ ((Numerics.«co» «p» «a» «n») = (0 : ℝ))))))))) ∧
  (((((Numerics.«eup» / Numerics.«cnorm») / (Numerics.«UR» ^ (2 : ℕ))) + ((0.078 : ℝ) * ((((4 : ℝ) / (3 : ℝ)) * Real.pi) * (Numerics.«UR» ^ (3 : ℕ)))))) < (0 : ℝ)) ∧
  True
section
noncomputable section
namespace CH
open QM Finset Numerics Real
lemma ok0 (p) : Ok (raw0 p) := fun a => or_iff_not_imp_left.2 fun h => by simp [raw0, h]
lemma okr (p) : Ok (raw p) := fun a => (ok0 p a).imp_right fun h => by simp [raw, h]
lemma okc (p) : Ok (co p) := fun a => or_iff_not_imp_left.2 fun h => by simp [co, fun q => (okr q a).resolve_left h]
def rb (p : ℕ) (x : Space) := χ x * FN UA UN (raw p) x
def uf (p : ℕ) := FN UA UN (co p)
@[fun_prop] lemma uf_s (p) : Slow (uf p) := FN_s _ _ _
def uo := combine UM rb uU
lemma uo_eq (p x) : uo p x = χ x * uf p x := by
  simp only [uo, combine, rb, uf, FN, fn_eq, co, mul_sum, sum_mul]; rw [sw2]; /-> ⊢ ∑ j ∈ range UA, ∑ l ∈ range UN, ∑ i ∈ range UM, uU p i * (χ x * (raw i j l * mono l j x)) = ∑ x_1 ∈ range UA, ∑ x_2 ∈ range UN, ∑ i ∈ range UM, χ x * (uU p i * raw i x_1 x_2 * mono x_2 x_1 x) -/ rs
lemma rb_eq (h : 0 < UN) (p x) : rb p x = max (1 - ‖x‖) 0 * FN UA UN (raw0 p) x := by
  have : FN UA UN (raw p) x = (1 - ‖x‖) * FN UA UN (raw0 p) x := by
    simp only [FN, fn, mul_sum, ← mul_assoc]; refine sumc fun a _ => ?_; congr 1
    --> a : ℕ;  x✝ : a < UA  ⊢ pv UN (raw p a) ‖x‖ = (1 - ‖x‖) * pv UN (raw0 p a) ‖x‖
    simp only [pv, raw, sub_mul, sum_sub_distrib, one_mul]; congr 1
    --> ⊢ ∑ x_1 ∈ range UN, (if x_1 = 0 then 0 else raw0 p a (x_1 - 1)) * ‖x‖ ^ x_1 = ‖x‖ * ∑ n ∈ range UN, raw0 p a n * ‖x‖ ^ n
    rw [← Nat.sub_add_cancel h, sum_range_succ', sum_range_succ _ (UN - 1), show raw0 p a (UN - 1) = 0 by rw [raw0, if_pos (by omega)]]; simp; /-> ⊢ ∑ x_1 ∈ range (UN - 1), raw0 p a x_1 * ‖x‖ ^ (x_1 + 1) = ‖x‖ * ∑ x_1 ∈ range (UN - 1), raw0 p a x_1 * ‖x‖ ^ x_1 -/ rs
  rw [rb, this, χ]; split_ifs with k; simp [k]; /-> k : ¬‖x‖ ≤ 1  ⊢ 0 * ((1 - ‖x‖) * FN UA UN (raw0 p) x) = max (1 - ‖x‖) 0 * FN UA UN (raw0 p) x -/ simp [(not_le.1 k).le]
lemma rb_t (h : 0 < UN) (p) : Trial (rb p) := by
  obtain ⟨u, t, e⟩ := cutT ((ok0 p).t UA UN)
  --> u : Space → ℝ;  t : Trial u;  e : ∀ (x : Space), ‖x‖ ≤ 1 → u =ᶠ[nhds x] FN UA UN (raw0 p)
  rw [show rb p = fun x => max (1 - ‖x‖) 0 * u x from funext fun x => by
    --> x : Space  ⊢ rb p x = max (1 - ‖x‖) 0 * u x
    rw [rb_eq h]; rcases le_total ‖x‖ 1 with k | k; rw [(e x k).eq_of_nhds]; /-> k : 1 ≤ ‖x‖  ⊢ max (1 - ‖x‖) 0 * FN UA UN (raw0 p) x = max (1 - ‖x‖) 0 * u x -/ simp [k]]
  --> ⊢ Trial fun x => max (1 - ‖x‖) 0 * u x
  fun_prop
lemma den_e (p q c n) : den p q c n = denf p q c n := by
  rw [den, denv, deno]; split_ifs; rfl; /-> h✝ : ¬p < UO  ⊢ denf (UO + (p - UO)) q c n = denf p q c n -/ rw [Nat.add_sub_cancel' (by omega)]
def ER (p q r s : ℕ) := DD (fun D => D⁻¹) (fun x => uf p x * uf q x) fun x => uf r x * uf s x
lemma ER_s (p q r s) : ER p q r s = ER r s p q := by
  simp only [ER, DD_eq]; rw [integral_integral_swap (I1 (fun x => χ x * (uf p x * uf q x)) (fun x => χ x * (uf r x * uf s x)) (by fun_prop) (by fun_prop))]
  --> ⊢ ∫ (y : Space) (x : Space), χ x * (uf p x * uf q x) * (χ y * (uf r y * uf s y)) * ‖y - x‖⁻¹ = ∫ (x : Space) (y : Space), χ x * (uf r x * uf s x) * (χ y * (uf p y * uf q y)) * ‖y - x‖⁻¹
  congr 1; ext x; congr 1; ext y; rw [norm_sub_rev]; /-> x y : Space  ⊢ χ y * (uf p y * uf q y) * (χ x * (uf r x * uf s x)) * ‖y - x‖⁻¹ = … -/ ring
lemma uf_mm (p q x) : uf (max p q) x * uf (min p q) x = uf p x * uf q x := by rcases le_total p q with l | l <;> simp [l, mul_comm]
variable (U : Up.Facts)
include U
lemma uo_o : Orbitals UM uo := orbitals_of_gramSchmidt (fun p _ => rb_t U.1.2.2.2 p) uS kde uW
  (fun p _ q _ => by simp only [rb, mul_mul_mul_comm (χ _), χχ]; /-> ⊢ ∫ (y : Space), χ y * (FN UA UN (raw p) y * FN UA UN (raw q) y) = uS p q -/ exact ov_FN ..)
  (fun j a i b => by rw [uW]; simp [kde, a, b.trans_lt a]) (fun i p => by rw [uU]) fun i h => (U.2.1 i h).1
lemma uf_sm {p} (h : p < UM) (x) : uf p x = FN (uL p * uL p) (uN p) (co p) x := by
  obtain ⟨_, l, n, z⟩ := U.2.1 p h
  --> left✝ : 0 < uW p p;  l : uL p ≤ UL;  n : uN p ≤ UN
  --> z : ∀ a < UA, ∀ n < UN, a < uL p * uL p ∧ n < uN p ∨ co p a n = 0
  have l : uL p * uL p ≤ UA := Nat.mul_le_mul l l
  simp only [uf, FN, fn_eq]
  --> ⊢ ∑ x_1 ∈ range UA, ∑ n ∈ range UN, co p x_1 n * mono n x_1 x = ∑ x_1 ∈ range (uL p * uL p), ∑ n ∈ range (uN p), co p x_1 n * mono n x_1 x
  rw [sumz l fun a x y => sum_eq_zero fun n k => by rw [(z a x n (mem_range.1 k)).resolve_left (by omega), zero_mul]]
  --> ⊢ ∑ i ∈ range (uL p * uL p), ∑ x_1 ∈ range UN, co p i x_1 * mono x_1 i x = …
  exact sumc fun a x => sumz n fun n k y => by rw [(z a (by omega) n k).resolve_left (by omega), zero_mul]
lemma uf_mul {p q} (h : p < UM) (l : q ≤ p) : ∀ᵐ x, uf p x * uf q x = ∑ c ∈ range (pA p q), fn c (uN q + uN p) (den p q c) x := by
  have l1 := (U.2.1 p h).2.1; have l2 := (U.2.1 q (by omega)).2.1; have l3 := U.1.2.2.1
  --> l1 : uL p ≤ UL;  l2 : uL q ≤ UL;  l3 : UL ≤ 20
  have : ∀ᵐ x, ∀ a b, lof a + lof b < uL p + uL q - 1 → _ := ae_all_iff.2 fun a => ae_all_iff.2 fun b => Filter.eventually_imp_distrib_left.2 (@YYh a b _)
  --> this : ∀ᵐ (x : Space), ∀ (a b : ℕ), lof a + lof b < uL p + uL q - 1 → Yh a x * Yh b x = ∑ c ∈ range ((uL p + uL q - 1) * (uL p + uL q - 1)), Gn a b c * Yh c x
  filter_upwards [this] with x e
  --> x : Space
  --> e : ∀ (a b : ℕ), lof a + lof b < uL p + uL q - 1 → Yh a x * Yh b x = ∑ c ∈ range ((uL p + uL q - 1) * (uL p + uL q - 1)), Gn a b c * Yh c x
  trans ∑ c ∈ range (pA p q), ∑ b ∈ range (uL q * uL q), pv (uN q) (co q b) ‖x‖ * pv (uN p) (xf p c b) ‖x‖ * Yh c x
  --> ⊢ uf p x * uf q x = ∑ c ∈ range (pA p q), ∑ b ∈ range (uL q * uL q), pv (uN q) (co q b) ‖x‖ * pv (uN p) (xf p c b) ‖x‖ * Yh c x
  · rw [uf_sm U h, uf_sm U (l.trans_lt h), FN, FN, mul_sum, sum_comm]; refine sumc fun b hb => ?_
    --> b : ℕ;  hb : b < uL q * uL q
    --> ⊢ (∑ a ∈ range (uL p * uL p), fn a (uN p) (co p a) x) * fn b (uN q) (co q b) x = ∑ x_1 ∈ range (pA p q), pv (uN q) (co q b) ‖x‖ * pv (uN p) (xf p x_1 b) ‖x‖ * Yh x_1 x
    have this (c) : pv (uN p) (xf p c b) ‖x‖ = ∑ a ∈ range (uL p * uL p), gaunt a b c * pv (uN p) (co p a) ‖x‖ := by simp only [pv, xf, gtab, sum_mul, mul_sum]; rw [sum_comm]; /-> ⊢ ∑ y ∈ range (uL p * uL p), ∑ x_1 ∈ range (uN p), gaunt y b c * co p y x_1 * ‖x‖ ^ x_1 = ∑ a ∈ range (uL p * uL p), ∑ i ∈ range (uN p), gaunt a b c * (co p a i * ‖x‖ ^ i) -/ rs
    simp only [this, sum_mul, mul_sum]; rw [sum_comm]; refine sumc fun a ha => ?_
    --> a : ℕ;  ha : a < uL p * uL p
    --> ⊢ fn a (uN p) (co p a) x * fn b (uN q) (co q b) x = ∑ x_1 ∈ range (pA p q), pv (uN q) (co q b) ‖x‖ * (gaunt a b x_1 * pv (uN p) (co p a) ‖x‖) * Yh x_1 x
    rw [← lof_lt] at ha hb; rw [fn, fn, mul_mul_mul_comm, e a b (by omega), mul_sum]; refine sumc fun c hc => ?_
    --> hb : lof b < uL q;  ha : lof a < uL p;  c : ℕ;  hc : c < (uL p + uL q - 1) * (uL p + uL q - 1)
    --> ⊢ pv (uN p) (co p a) ‖x‖ * pv (uN q) (co q b) ‖x‖ * (Gn a b c * Yh c x) = pv (uN q) (co q b) ‖x‖ * (gaunt a b c * pv (uN p) (co p a) ‖x‖) * Yh c x
    rw [← lof_lt] at hc; rw [Gn_eq (by omega) (by omega) (by omega)]; /-> hc : lof c < uL p + uL q - 1  ⊢ … * (gaunt a b c * Yh c x) = … -/ ring
  --> ⊢ ∑ c ∈ range (pA p q), ∑ b ∈ range (uL q * uL q), pv (uN q) (co q b) ‖x‖ * pv (uN p) (xf p c b) ‖x‖ * Yh c x = …
  refine sumc fun c hc => ?_
  --> c : ℕ;  hc : c < pA p q  ⊢ … = fn c (uN q + uN p) (den p q c) x
  rw [← sum_mul, fn]; congr 1; simp only [pv_mul]; simp only [pv]; rw [sum_comm]; refine sumc fun n hn => ?_
  --> n : ℕ;  hn : n < uN q + uN p
  --> ⊢ ∑ x_1 ∈ range (uL q * uL q), (∑ i ∈ range (uN q), if i ≤ n ∧ n < i + uN p then co q x_1 i * xf p c x_1 (n - i) else 0) * ‖x‖ ^ n = den p q c n * ‖x‖ ^ n
  rw [← sum_mul, den_e, denf, if_pos ⟨l, hc, hn⟩]; congr 1; sc; sc; rw [xv, xo]; /-> x✝² : x✝³ ∈ range (uL q * uL q);  x✝ : x✝¹ ∈ range (uN q)  ⊢ (if x✝¹ ≤ n ∧ n < x✝¹ + uN p then co q x✝³ x✝¹ * xf p c x✝³ (n - x✝¹) else 0) = if x✝¹ ≤ n ∧ n < x✝¹ + uN p then if p < UO then co q x✝³ x✝¹ * xf p c x✝³ (n - x✝¹) else co q x✝³ x✝¹ * xf (UO + (p - UO)) c x✝³ (n - x✝¹) else 0 -/ split_ifs <;> first | rfl | rw [Nat.add_sub_cancel' (by omega)]
lemma eri_eq {p q r s} (a : p < UM) (b : q < UM) (c : r < UM) (d : s < UM) : eri p q r s = ER p q r s := by
  have k (p q r s) (a : p < UM) (h : q ≤ p ∧ s ≤ r ∧ (r < p ∨ r = p ∧ s ≤ q)) : erit p q r s = ER r s p q := by
    rw [erit, if_pos h, ER, DD_gen ker1 I1 K1 (uf_mul U (by omega) h.2.1) (uf_mul U a h.1)]; refine sumc fun c _ => ?_
    --> c : ℕ;  x✝ : c < pA r s
    --> ⊢ (∑ m ∈ range (uN s + uN r), if p < UO then denv r s c m * potv p q c m else den r s c m * poto (p - UO) q c m) = if c < pA p q then ∑ m ∈ range (uN s + uN r), den r s c m * ∑ n ∈ range (uN q + uN p), den p q c n * dbl1 (lof c) m n else 0
    rw [sumc (g := fun m => den r s c m * potf p q c m) fun m _ => by split_ifs; rw [den_e, denv, potv]; /-> m : ℕ;  x✝ : m < uN s + uN r;  h✝ : ¬p < UO  ⊢ den r s c m * poto (p - UO) q c m = den r s c m * potf p q c m -/ rw [poto, Nat.add_sub_cancel' (by omega)]]
    --> ⊢ ∑ i ∈ range (uN s + uN r), den r s c i * potf p q c i = …
    split_ifs with e <;> simp [potf, e, h.1]
  rw [eri, eri2]; split_ifs
  --> h✝ : max r s < max p q ∨ max r s = max p q ∧ min r s ≤ min p q
  --> ⊢ erit (max p q) (min p q) (max r s) (min r s) = ER p q r s
  · rw [k _ _ _ _ (by omega) (by omega), ER_s]; /-> ⊢ ER (max p q) (min p q) (max r s) (min r s) = ER p q r s -/ simp only [ER, uf_mm]
  --> h✝ : ¬(max r s < max p q ∨ max r s = max p q ∧ min r s ≤ min p q)
  --> ⊢ erit (max r s) (min r s) (max p q) (min p q) = ER p q r s
  · rw [k _ _ _ _ (by omega) (by omega)]; simp only [ER, uf_mm]
lemma hone_eq (F : Geo.Facts) {p q} (a : p < UM) (b : q < UM) : form₁ (fun x => -UR * VN UR 6 x) (uo p) (uo q) = hone p q := by
  have s0 : 0 < UR := by linarith [U.1.1]
  have g (p) (v) : ∀ᵐ x, pd v (uo p) x = χ x * pd v (uf p) x := by
    filter_upwards [measure_eq_zero_iff_ae_notMem.1 (Measure.addHaar_sphere (volume : Measure Space) 0 1)] with x n
    --> x : Space;  n : x ∉ Metric.sphere 0 1
    rcases lt_or_gt_of_ne (show ‖x‖ ≠ 1 by simpa using n) with l | l
    --> l : ‖x‖ < 1
    · have : uo p =ᶠ[nhds x] uf p := (continuous_norm.continuousAt.eventually (gt_mem_nhds l)).mono fun y k => by simp [uo_eq, χ, k.le]
      simp [pd, this.fderiv_eq, χ, l.le]
    --> l : 1 < ‖x‖
    · have : uo p =ᶠ[nhds x] fun _ => 0 := (continuous_norm.continuousAt.eventually (lt_mem_nhds l)).mono fun y k => by simp [uo_eq, χ, k.not_ge]
      --> this : uo p =ᶠ[nhds x] fun x => 0
      simp [pd, this.fderiv_eq, χ, l.not_ge]
  have w : Weight (gd (uf p) (uf q)) := (gd_s ((okc p).t _ _) ((okc q).t _ _)).weight
  trans BI fun x => 1 / 2 * gd (uf p) (uf q) x - UR * (VN UR 6 x * (uf p x * uf q x))
  --> ⊢ … = BI fun x => 1 / 2 * gd (uf p) (uf q) x - UR * (VN UR 6 x * (uf p x * uf q x))
  · refine integral_congr_ae ?_
    --> ⊢ (fun x => ∑ k, pd (unit k) (uo p) x * pd (unit k) (uo q) x / 2 + (fun x => -UR * VN UR 6 x) x * (uo p x * uo q x)) =ᵐ[volume] fun x => χ x * (fun x => …) x
    filter_upwards [ae_all_iff.2 fun k => g p (unit k), ae_all_iff.2 fun k => g q (unit k)] with x e f
    --> x : Space;  e : ∀ (i : Fin 3), pd (unit i) (uo p) x = χ x * pd (unit i) (uf p) x
    --> f : ∀ (i : Fin 3), pd (unit i) (uo q) x = χ x * pd (unit i) (uf q) x
    --> ⊢ … + -UR * VN UR 6 x * (uo p x * uo q x) = χ x * (1 / 2 * gd (uf p) (uf q) x - …)
    simp only [e, f, uo_eq, gd, Fin.sum_univ_three, χ]; split_ifs <;> ring
  --> ⊢ (BI fun x => 1 / 2 * gd (uf p) (uf q) x - UR * (VN UR 6 x * (uf p x * uf q x))) = hone p q
  bi; rw [hone]; congr 1
  --> ⊢ 1 / 2 * BI (gd (uf p) (uf q)) = ∑ a ∈ range UA, ∑ n ∈ range UN, co q a n * kinv p a n / 2
  · rw [uf, uf, kin_FN (okc _) (okc _), mul_sum]; sc; rw [Tk_pv _ _ _ (pv_sm _ _)]; /-> x✝ : x✝¹ ∈ range UA  ⊢ 1 / 2 * (2 * ∑ n ∈ range UN, co q x✝¹ n * (↑n * pv UN (co p x✝¹) 1 + (↑(lof x✝¹) * (↑(lof x✝¹) + 1) - ↑n * (↑n + 1)) * mom (pv UN (co p x✝¹)) n) / 2) = ∑ n ∈ range UN, co q x✝¹ n * kinv p x✝¹ n / 2 -/ simp [kinv, mom_pv, pv]
  --> ⊢ (UR * BI fun x => VN UR 6 x * (uf p x * uf q x)) = UR * vmat (max p q) (min p q)
  congr 1; simp only [← uf_mm p q]
  --> ⊢ (BI fun x => VN UR 6 x * (uf (max p q) x * uf (min p q) x)) = vmat (max p q) (min p q)
  rw [BI_ae ((uf_mul U (p := max p q) (q := min p q) (by omega) (by omega)).mono fun x h _ => congrArg (VN UR 6 x * ·) h), vmat]
  --> ⊢ (BI fun x => VN UR 6 x * ∑ c ∈ range (pA (max p q) (min p q)), fn c (uN (min p q) + uN (max p q)) (den (max p q) (min p q) c) x) = ∑ c ∈ range (pA (max p q) (min p q)), ∑ n ∈ range (uN (min p q) + uN (max p q)), den (max p q) (min p q) c n * vnuc c n
  simp only [fn_eq, mul_sum, mul_left_comm (VN _ _ _)]; bi; sc; sc; congr 1
  --> x✝² : x✝³ ∈ range (pA (max p q) (min p q));  x✝ : x✝¹ ∈ range (uN (min p q) + uN (max p q))
  --> ⊢ (BI fun x => VN UR 6 x * mono x✝¹ x✝³ x) = vnuc x✝³ x✝¹
  simp only [VN, div_eq_mul_inv, sum_mul, mul_assoc]; bi; refine sumc fun j hj => ?_
  --> j : ℕ;  hj : j < 6
  --> ⊢ (nz j * BI fun x => ‖x - XS UR 6 j‖⁻¹ * mono x✝¹ x✝³ x) = nz j * (pot1 (ndist j 6 / UR) (lof x✝³) x✝¹ * yval x✝³ ((nx j 0 - nx 6 0) / ndist j 6) ((nx j 1 - nx 6 1) / ndist j 6) ((nx j 2 - nx 6 2) / ndist j 6))
  obtain ⟨_, d0, d1⟩ := F.2.1 j hj
  --> left✝ : 0 < ndist (j + 1) 0;  d0 : 0 < ndist j 6;  d1 : ndist j 6 ≤ 1.8
  rw [ker1.pot (XS_Y s0 d0).1, (XS_Y s0 d0).2, XS_n s0, pot1_eq (by positivity) ((div_le_one s0).2 (by linarith [U.1.1]))]
lemma up_bd (F : Geo.Facts) {B : ℝ} (h : eup < UR ^ 2 * B * cnorm) : EE UR < B := by
  have s0 : 0 < UR := by linarith [U.1.1]
  have o := uo_o U; have m := U.1.2.1
  --> o : Orbitals UM uo;  m : 9 + UV ≤ 2 * UM
  have sl (p) : so p < UM := by unfold so; /-> ⊢ UM - 1 - p / 2 < UM -/ omega
  have S : CI.SpinOrbitals (9 + UV) (· % 2) fun p => uo (so p) := ⟨fun p _ => o.1 _ (sl p), fun p a q b e => (o.2 _ (sl p) _ (sl q)).trans (if_congr (by unfold so; omega) rfl rfl)⟩
  have E := elements_form (S := Sys UR 6 UR) (c := UR ^ 2 * enuc) (v := fun x => -UR * VN UR 6 x) (w := fun y z => UR / ‖y - z‖) (fun _ => rfl)
    ⟨fun x => by rw [Sys_p]; simp only [div_eq_mul_inv, ← mul_sum]; ring, fun y z => by rw [norm_sub_rev], by fun_prop, by fun_prop⟩
  --> E : Elements (form (Sys UR 6 UR)) (UR ^ 2 * enuc) (form₁ fun x => -UR * VN UR 6 x) fun ρ σ => ∫ (y : Space) (z : Space), ρ y * σ z * (UR / ‖y - z‖)
  refine lt_of_mul_lt_mul_left ?_ (sq_nonneg UR)
  --> ⊢ UR ^ 2 * EE UR < UR ^ 2 * B
  rw [← Sys_e s0 6]
  --> ⊢ (Sys UR 6 UR).groundEnergy < UR ^ 2 * B
  refine (Sys_r s0 (by simpa [NX6])).groundEnergy_lt (admits_confined (CI.trial_wave (v := W.v) S) CI.pauli_wave fun x n i => ?_) ?_
  --> x : Config 9;  n : CI.wave 9 5 (9 + UV) (fun x => x % 2) (fun p => uo (so p)) W.v x ≠ 0;  i : Fin 9
  --> ⊢ x i ∈ {x | ‖UR • x + NX 6‖ < UR}
  · by_contra k
    --> k : x i ∉ {x | ‖UR • x + NX 6‖ < UR}  ⊢ False
    have l : 1 ≤ ‖x i‖ := by simpa [NX6, norm_smul, abs_of_pos s0, s0] using k
    have z (p) : uo p (x i) = 0 := by simp [uo, combine, rb_eq U.1.2.2.2, l]
    have s (e : Fin 9 → ℕ) : slater 5 (fun k => uo (e k)) x = 0 := by rw [slater, Matrix.det_eq_zero_of_row_eq_zero i (by simp [z]), zero_div]
    exact n (by simp [CI.wave, Function.comp_def, s])
  --> ⊢ (Sys UR 6 UR).energy (CI.wave 9 5 (9 + UV) (fun x => x % 2) (fun p => uo (so p)) W.v) < UR ^ 2 * B * ∫ (x : Config 9), CI.wave 9 5 (9 + UV) (fun x => x % 2) (fun p => uo (so p)) W.v x ^ 2
  simp only [sq (CI.wave _ _ _ _ _ _ _)]
  --> ⊢ … < UR ^ 2 * B * ∫ (x : Config 9), … * CI.wave 9 5 (9 + UV) (fun x => x % 2) (fun p => uo (so p)) W.v x
  rw [← form_self, CI.element_wave E S rfl W.v_mem W.v_mem, CI.overlap_wave S rfl W.v_mem W.v_mem, CI.element, ← W.d, W.vv]
  refine lt_of_eq_of_lt ?_ h
  rw [eup]; refine congrArg₂ _ (congrArg _ (sumc fun p a => sumc fun q b => ?_)) (congrArg (· / 2) (sumc fun p a => sumc fun q b => sumc fun r c => sumc fun s d => ?_))
  --> p : ℕ;  a : p < 9 + UV;  q : ℕ;  b : q < 9 + UV
  --> ⊢ (if p % 2 = q % 2 then form₁ (fun x => -UR * VN UR 6 x) (uo (so p)) (uo (so q)) else 0) * ((CI.dot (9 + UV)) ((CI.ann p) W.v)) ((CI.ann q) W.v) = if p % 2 = q % 2 then hone (so p) (so q) * gam1 p q else 0
  · rw [← W.d, W.G1 a b, hone_eq U F (sl p) (sl q)]; /-> ⊢ (if p % 2 = q % 2 then hone (so p) (so q) else 0) * gam1 p q = … -/ simp only [ite_mul, zero_mul]
  --> p : ℕ;  a : p < 9 + UV;  q : ℕ;  b : q < 9 + UV;  r : ℕ;  c : r < 9 + UV;  s : ℕ;  d : s < 9 + UV
  --> ⊢ (if p % 2 = q % 2 ∧ r % 2 = s % 2 then ∫ (y : Space) (z : Space), (uo (so p) * uo (so q)) y * (uo (so r) * uo (so s)) z * (UR / ‖y - z‖) else 0) * ((CI.dot (9 + UV)) ((CI.ann r) ((CI.ann p) W.v))) ((CI.ann s) ((CI.ann q) W.v)) = if p % 2 = q % 2 ∧ r % 2 = s % 2 then UR * eri (so p) (so q) (so r) (so s) * gam2 p r q s else 0
  rw [← W.d, W.G2 a b c d, eri_eq U (sl p) (sl q) (sl r) (sl s), ER, DD_eq]; simp only [ite_mul, zero_mul, ← integral_const_mul]
  --> ⊢ (if p % 2 = q % 2 ∧ r % 2 = s % 2 then (∫ (y : Space) (z : Space), …) * gam2 p r q s else 0) = if p % 2 = q % 2 ∧ r % 2 = s % 2 then (∫ (a : Space) (a_1 : Space), UR * (χ a * (uf (so p) a * uf (so q) a) * (χ a_1 * (uf (so r) a_1 * uf (so s) a_1)) * ‖a_1 - a‖⁻¹)) * gam2 p r q s else 0
  refine if_congr Iff.rfl (congrArg (· * _) ?_) rfl
  --> ⊢ ∫ (y : Space) (z : Space), … = ∫ (a : Space) (a_1 : Space), …
  congr 1; ext x; congr 1; ext y; simp only [Pi.mul_apply, uo_eq, χ, norm_sub_rev y]; /-> x y : Space  ⊢ (if ‖x‖ ≤ 1 then 1 else 0) * uf (so p) x * ((if ‖x‖ ≤ 1 then 1 else 0) * uf (so q) x) * ((if ‖y‖ ≤ 1 then 1 else 0) * uf (so r) y * ((if ‖y‖ ≤ 1 then 1 else 0) * uf (so s) y)) * (UR / ‖x - y‖) = UR * ((if ‖x‖ ≤ 1 then 1 else 0) * (uf (so p) x * uf (so q) x) * ((if ‖y‖ ≤ 1 then 1 else 0) * (uf (so r) y * uf (so s) y)) * ‖x - y‖⁻¹) -/ split_ifs <;> ring
end CH
end
end

-- Module One
def One.Facts : Prop :=
  (∀ «g» : ℕ, «g» < Numerics.«GN» → (((0 : ℝ) < (Numerics.«gB» «g»)) ∧ (((Numerics.«gB» «g») ≤ (0.77 : ℝ)) ∧ ((((Numerics.«gB» «g») + (1.77 : ℝ)) ≤ (Numerics.«gS» «g»)) ∧ (((0 : ℝ) < (Numerics.«gEta» «g»)) ∧ (((Numerics.«gEta» «g») ≤ (1 : ℝ)) ∧ (((0 : ℝ) < (Numerics.«gK» … (the rest restates the numerics in Lean)
section
noncomputable section
namespace CH
open QM Finset Numerics Real
lemma ag_eq {s X a b} (F : Geo.Facts) (s0 : 0 < s) (hX : X < 6) (ha : lof a < 20) (hb : lof b < 20) (f : ℕ → ℝ) :
    ∑ c ∈ range ((lof a + lof b + 1) * (lof a + lof b + 1)), Gn a b c * (f (lof c) * Yh c (XS s 0 (X + 1))) = ∑ t ∈ range (min (lof a) (lof b) + 1), f (lof a + lof b - 2 * t) * agt X a b t := by
  rw [sum_tri]; refine sumc fun t ht => ?_
  --> t : ℕ;  ht : t < min (lof a) (lof b) + 1
  --> ⊢ f (lof a + lof b - 2 * t) * (fun l => ∑ m ∈ range (2 * l + 1), Gn a b (l * l + m) * Yh (l * l + m) (XS s 0 (X + 1))) (lof a + lof b - 2 * t) = …
  rw [agt, if_pos ht]; congr 1; refine sumc fun m hm => ?_
  --> m : ℕ;  hm : m < 2 * (lof a + lof b - 2 * t) + 1
  --> ⊢ Gn a b ((lof a + lof b - 2 * t) * (lof a + lof b - 2 * t) + m) * Yh ((lof a + lof b - 2 * t) * (lof a + lof b - 2 * t) + m) (XS s 0 (X + 1)) = gaunt a b ((lof a + lof b - 2 * t) * (lof a + lof b - 2 * t) + m) * ynuc X ((lof a + lof b - 2 * t) * (lof a + lof b - 2 * t) + m)
  rw [Gn_eq ha hb (by rw [lof_eq hm]; omega), (XS_Y s0 (F.2.1 X hX).1).2]; /-> ⊢ … * yval … ((nx (X + 1) 0 - nx 0 0) / ndist (X + 1) 0) ((nx (X + 1) 1 - nx 0 1) / ndist (X + 1) 0) ((nx (X + 1) 2 - nx 0 2) / ndist (X + 1) 0) = gaunt a b ((lof a + lof b - 2 * t) * (lof a + lof b - 2 * t) + m) * ynuc X ((lof a + lof b - 2 * t) * (lof a + lof b - 2 * t) + m) -/ rfl
lemma pot0_ok {g X} (d0 : 0 < gD g X) (l n) (a : l ≤ n) (b : n + l < 96) : Pot (fun D => D⁻¹ ^ 2) (gD g X) l n = pot0 g X l n := by
  induction l using Nat.strong_induction_on generalizing n with | _ l ih => ?_
  --> ih : ∀ m < l, ∀ (n : ℕ), m ≤ n → n + m < 96 → Pot (fun D => D⁻¹ ^ 2) (gD g X) m n = pot0 g X m n
  rw [pot0, if_neg (by omega)]; rcases l with _ | l; /-> ih : ∀ m < 0, ∀ (n : ℕ), m ≤ n → n + m < 96 → Pot (fun D => D⁻¹ ^ 2) (gD g X) m n = pot0 g X m n;  a : 0 ≤ n;  b : n + 0 < 96  ⊢ Pot (fun D => D⁻¹ ^ 2) (gD g X) 0 n = if 0 = 0 then 2 * π / gD g X * (logint (n + 1) (-gD g X) - logint (n + 1) (gD g X)) else ((pot0 g X (0 - 1) (n + 1) + gD g X ^ 2 * pot0 g X (0 - 1) (n - 1) - pot2 (0 - 1) (n - 1)) * (2 * ↑0 - 1) / (2 * gD g X) - (↑0 - 1) * pot0 g X (0 - 2) n) / ↑0 -/ exact pot0_eq d0 n
  --> ih : ∀ m < l + 1, ∀ (n : ℕ), m ≤ n → n + m < 96 → Pot (fun D => D⁻¹ ^ 2) (gD g X) m n = pot0 g X m n
  --> a : l + 1 ≤ n;  b : n + (l + 1) < 96
  --> ⊢ Pot (fun D => D⁻¹ ^ 2) (gD g X) (l + 1) n = if l + 1 = 0 then 2 * π / gD g X * (logint (n + 1) (-gD g X) - logint (n + 1) (gD g X)) else ((pot0 g X (l + 1 - 1) (n + 1) + gD g X ^ 2 * pot0 g X (l + 1 - 1) (n - 1) - pot2 (l + 1 - 1) (n - 1)) * (2 * ↑(l + 1) - 1) / (2 * gD g X) - (↑(l + 1) - 1) * pot0 g X (l + 1 - 2) n) / ↑(l + 1)
  obtain ⟨n, rfl⟩ : ∃ m, n = m + 1 := ⟨n - 1, by omega⟩
  --> ⊢ Pot (fun D => D⁻¹ ^ 2) (gD g X) (l + 1) (n + 1) = if l + 1 = 0 then 2 * π / gD g X * (logint (n + 1 + 1) (-gD g X) - logint (n + 1 + 1) (gD g X)) else ((pot0 g X (l + 1 - 1) (n + 1 + 1) + gD g X ^ 2 * pot0 g X (l + 1 - 1) (n + 1 - 1) - pot2 (l + 1 - 1) (n + 1 - 1)) * (2 * ↑(l + 1) - 1) / (2 * gD g X) - (↑(l + 1) - 1) * pot0 g X (l + 1 - 2) (n + 1)) / ↑(l + 1)
  rw [if_neg (by omega), ← ih _ (by omega) _ (by omega) (by omega), ← ih _ (by omega) _ (by omega) (by omega), ← ih _ (by omega) _ (by omega) (by omega), ← pot2_eq (d := gD g X), ker0.rc ker2 (fun D h => by field) d0]
  simp only [Nat.add_sub_cancel, Nat.add_sub_add_right, add_assoc n, Nat.reduceAdd]; push_cast; field
def kf (c : ℕ → ℝ) (X x : Space) := c 0 * ‖x - X‖⁻¹ ^ 2 + c 1 * ‖x - X‖⁻¹ + c 2 * 1 + c 3 * ‖x - X‖ + c 4 * ‖x - X‖ ^ 2
@[fun_prop] lemma kf_w (c X) : Weight (kf c X) := by unfold kf; simp only [inv_pow]; /-> ⊢ Weight fun x => c 0 * (‖x - X‖ ^ 2)⁻¹ + c 1 * ‖x - X‖⁻¹ + c 2 * 1 + c 3 * ‖x - X‖ + c 4 * ‖x - X‖ ^ 2 -/ fun_prop
def KX (g X j : ℕ) := kf (gco g j) (XS (gS g) 0 (X + 1))
@[fun_prop] lemma KX_w (g X j) : Weight (KX g X j) := kf_w _ _
def wmat (g X j p q : ℕ) := ∑ t ∈ range (min (lr (vI p)) (lr (vI q)) + 1), krad g (X % 3) j (vI p) (vI q) t * agt X (vA p) (vA q) t
lemma wmat_eq (h : IX) (F : Geo.Facts) {g X j p q} (s1 : 1.77 < gS g) (hX : X < 5) (hp : p < NV) (hq : q < NV) : wmat g X j p q = BI fun x => KX g X j x * (ff p x * ff q x) := by
  have s0 : 0 < gS g := by linarith
  have n0 := (F.2.1 X (by omega)).1
  --> n0 : 0 < ndist (X + 1) 0
  have e : ‖XS (gS g) 0 (X + 1)‖ = gD g (X % 3) := by
    rw [XS_n s0, gD]; congr 1; clear * - hX; /-> ⊢ ndist (X + 1) 0 = ndist (X % 3 + 1) 0 -/ interval_cases X <;> first | rfl | norm_num [ndist, sum_range_succ, nx, pick]
  have x0 := (XS_Y s0 n0).1
  --> x0 : XS (gS g) 0 (X + 1) ≠ 0
  have d0 : 0 < gD g (X % 3) := e ▸ norm_pos_iff.2 x0
  have d1 : gD g (X % 3) ≤ 1 := by rw [← e, XS_n s0, div_le_one s0]; /-> ⊢ ndist (X + 1) 0 ≤ gS g -/ linarith [(F.1 X hX).1]
  have K (n c) (a : lof c ≤ n) (b : n + lof c < 96) : BI (fun x => KX g X j x * mono n c x) = kpot g (X % 3) j (lof c) n * Yh c (XS (gS g) 0 (X + 1)) := by
    simp only [KX, kf, add_mul, mul_assoc, inv_pow]; bi; simp only [← inv_pow]
    --> ⊢ ((((gco g j 0 * BI fun x => ‖x - XS (gS g) 0 (X + 1)‖⁻¹ ^ 2 * mono n c x) + gco g j 1 * BI fun x => ‖x - XS (gS g) 0 (X + 1)‖⁻¹ * mono n c x) + gco g j 2 * (1 * BI (mono n c)) + gco g j 3 * BI fun x => ‖x - XS (gS g) 0 (X + 1)‖ * mono n c x) + gco g j 4 * BI fun x => ‖x - XS (gS g) 0 (X + 1)‖ ^ 2 * mono n c x) = …
    rw [ker0.pot x0, ker1.pot x0, ker3.pot x0, ker4.pot x0, ← one_mul (BI (mono n c)), ← BI_mul, ker2.pot x0, e, pot0_ok d0 _ _ a b, pot1_eq d0 d1, pot2_eq, pot3_eq d0 d1, pot4_eq d0, kpot]; ring
  obtain ⟨p1, p2⟩ := h.v p hp; obtain ⟨q1, q2⟩ := h.v q hq
  --> p1 : vI p < NR;  p2 : lof (vA p) = lr (vI p);  q1 : vI q < NR;  q2 : lof (vA q) = lr (vI q)
  have := (h.r _ p1).1; have := (h.r _ q1).1
  --> this✝ : lr (vI p) < 20;  this : lr (vI q) < 20
  rw [BI_ae ((ff_mul (p := p) (q := q) (Nat.lt_add_one _)).mono fun x h _ => congrArg (KX g X j x * ·) h)]
  --> ⊢ wmat g X j p q = BI fun x => KX g X j x * ∑ c ∈ range ((lof (vA p) + lof (vA q) + 1) * (lof (vA p) + lof (vA q) + 1)), fn c 56 (fun n => Gn (vA p) (vA q) c * cprod (vI p) (vI q) n) x
  simp only [fn_eq, mul_sum, mul_left_comm (KX _ _ _ _)]; bi
  --> ⊢ wmat g X j p q = ∑ x ∈ …, ∑ x_1 ∈ range 56, Gn (vA p) (vA q) x * cprod (vI p) (vI q) x_1 * BI fun x_2 => KX g X j x_2 * mono x_1 x x_2
  refine Eq.trans ?_ ((ag_eq F s0 (X := X) (a := vA p) (b := vA q) (by omega) (by omega) (by omega) fun l => ∑ n ∈ range 56, cprod (vI p) (vI q) n * kpot g (X % 3) j l n).symm.trans (sumc fun c hc => ?_))
  --> ⊢ wmat g X j p q = ∑ t ∈ range (min (lof (vA p)) (lof (vA q)) + 1), (∑ n ∈ range 56, cprod (vI p) (vI q) n * kpot g (X % 3) j (lof (vA p) + lof (vA q) - 2 * t) n) * agt X (vA p) (vA q) t
  · rw [p2, q2]; /-> ⊢ wmat g X j p q = ∑ t ∈ range (min (lr (vI p)) (lr (vI q)) + 1), (∑ n ∈ range 56, cprod (vI p) (vI q) n * kpot g (X % 3) j (lr (vI p) + lr (vI q) - 2 * t) n) * agt X (vA p) (vA q) t -/ exact sumc fun t ht => by rw [krad, if_pos ht]
  --> c : ℕ;  hc : c < (lof (vA p) + lof (vA q) + 1) * (lof (vA p) + lof (vA q) + 1)
  --> ⊢ Gn (vA p) (vA q) c * ((∑ n ∈ range 56, cprod (vI p) (vI q) n * kpot g (X % 3) j (lof c) n) * Yh c (XS (gS g) 0 (X + 1))) = ∑ x ∈ range 56, Gn (vA p) (vA q) c * cprod (vI p) (vI q) x * BI fun x_1 => KX g X j x_1 * mono x c x_1
  rw [← lof_lt] at hc; simp only [sum_mul, mul_sum]; refine sumc fun n hn => ?_
  --> hc : lof c < lof (vA p) + lof (vA q) + 1;  n : ℕ;  hn : n < 56
  --> ⊢ Gn (vA p) (vA q) c * (… * Yh c (XS (gS g) 0 (X + 1))) = Gn (vA p) (vA q) c * cprod (vI p) (vI q) n * BI fun x => KX g X j x * mono n c x
  by_cases l : lof c ≤ n
  --> l : lof c ≤ n
  · rw [K n c l (by omega)]; /-> ⊢ … = … * (kpot g (X % 3) j (lof c) n * Yh c (XS (gS g) 0 (X + 1))) -/ ring
  --> l : ¬lof c ≤ n
  rw [cprod, sum_eq_zero]; /-> ⊢ Gn (vA p) (vA q) c * (0 * kpot g (X % 3) j (lof c) n * Yh c (XS (gS g) 0 (X + 1))) = Gn (vA p) (vA q) c * 0 * BI fun x => KX g X j x * mono n c x -/ simp
  --> ⊢ ∀ x ∈ range 28, (if x ≤ n ∧ n < x + 28 then cf (vI p) x * cf (vI q) (n - x) else 0) = 0
  intro k _; split_ifs; swap; /-> k : ℕ;  a✝ : k ∈ range 28;  h✝ : ¬(k ≤ n ∧ n < k + 28)  ⊢ 0 = 0 -/ rfl
  --> k : ℕ;  a✝ : k ∈ range 28;  h✝ : k ≤ n ∧ n < k + 28  ⊢ cf (vI p) k * cf (vI q) (n - k) = 0
  rcases (by omega : k < lr (vI p) ∨ n - k < lr (vI q)) with z | z <;> simp [cf, z]
def bil (n m : ℕ) (A : ℕ → ℕ → ℝ) (z w : ℕ → ℝ) := ∑ p ∈ range n, ∑ q ∈ range m, z p * A p q * w q
lemma BI_lc {f} {A : ℕ → ℕ → ℝ} (hf : Weight f) (e : ∀ p < NV, ∀ q < NV, A p q = BI fun x => f x * (ff p x * ff q x)) (z w) : BI (fun x => f x * (lc z x * lc w x)) = bil NV NV A z w := by
  rw [BI_eq (fun x => ∑ p ∈ range NV, ∑ q ∈ range NV, z p * w q * (f x * (ff p x * ff q x))) fun x => by simp only [lc, sum_mul_sum]; /-> x : Space  ⊢ f x * ∑ i ∈ range NV, ∑ j ∈ range NV, z i * ff i x * (w j * ff j x) = ∑ p ∈ range NV, ∑ q ∈ range NV, z p * w q * (f x * (ff p x * ff q x)) -/ rs]
  --> ⊢ (BI fun x => ∑ p ∈ range NV, ∑ q ∈ range NV, z p * w q * (f x * (ff p x * ff q x))) = bil NV NV A z w
  bi; /-> ⊢ (∑ x ∈ range NV, ∑ x_1 ∈ range NV, z x * w x_1 * BI fun x_2 => f x_2 * (ff x x_2 * ff x_1 x_2)) = bil NV NV A z w -/ exact sumc fun p a => sumc fun q b => by rw [e p a q b]; /-> p : ℕ;  a : p < NV;  q : ℕ;  b : q < NV  ⊢ (z p * w q * BI fun x => f x * (ff p x * ff q x)) = (z p * BI fun x => f x * (ff p x * ff q x)) * w q -/ ring
lemma bil_r {n m k} (A B : ℕ → ℕ → ℝ) (z t) : bil n m A z (fun q => lin k (B q) t) = bil n k (fun p j => ∑ q ∈ range m, A p q * B q j) z t := by
  simp only [bil, lin, mul_sum, sum_mul]; sc; rw [sum_comm]; /-> x✝ : x✝¹ ∈ range n  ⊢ ∑ y ∈ range k, ∑ x ∈ range m, z x✝¹ * A x✝¹ x * (B x y * t y) = ∑ x ∈ range k, ∑ i ∈ range m, z x✝¹ * (A x✝¹ i * B i x) * t x -/ rs
lemma bil_l {n m k} (A B : ℕ → ℕ → ℝ) (z t) : bil n m A (fun q => lin k (B q) t) z = bil k m (fun j q => ∑ p ∈ range n, B p j * A p q) t z := by
  simp only [bil, lin, mul_sum, sum_mul]; rw [sw2, sum_comm]; /-> ⊢ ∑ y ∈ range k, ∑ x ∈ range m, ∑ i ∈ range n, B i y * t y * A i x * z x = ∑ x ∈ range k, ∑ x_1 ∈ range m, ∑ i ∈ range n, t x * (B i x * A i x_1) * z x_1 -/ rs
lemma quad_cut {n m} (h : m ≤ n) (A : ℕ → ℕ → ℝ) (z) : quad n (fun p q => if p < m ∧ q < m then A p q else 0) z = quad m A z := by
  unfold quad; rw [sumz h fun i _ k => by simp [k.not_gt]]; refine sumc fun p a => ?_
  rw [sumz h fun i _ k => by simp [k.not_gt]]; exact sumc fun q b => by simp [a, b]
lemma quad_tri {n} {A : ℕ → ℕ → ℝ} (h : ∀ p < n, ∀ q < n, A p q = A q p) (z) : quad n (fun p q => if q < p then 2 * A p q else if q = p then A p q else 0) z = quad n A z := by
  apply mul_left_cancel₀ (two_ne_zero' ℝ); rw [two_mul, two_mul]; unfold quad
  nth_rw 1 [sum_comm]; simp only [← sum_add_distrib]
  refine sumc fun p a => sumc fun q b => ?_
  rw [h q b p a]; split_ifs <;> first | omega | ring
lemma zu_eq {u p} (t : Test u) (n : ¬(28 ≤ vI p ∧ vI p < 38)) : zu u p = BI fun x => ff p x * u x := by
  rw [ff, ov_u _ _ _ t, zu, zz]; unfold zf; simp only [if_neg n]
  --> ⊢ lin 37 (fun k => ∑ n ∈ range 28, cf (vI p) n * kde (n + 1) k) (yv (wv u (vA p))) = ∑ n ∈ range 28, cf (vI p) n * mom (wv u (vA p)) (n + 2)
  exact lin_cp _ fun i hi => by rw [lin_kd (by omega), yv, if_neg (by omega)]
lemma ptw (F : Geo.Facts) {g} (s0 : 0 < gS g) (k0 : 0 < gK g) {x} (n : ∀ X, x ≠ XS (gS g) 0 (X + 1)) (u p : ℝ) (w : ℕ → ℝ) :
    VH (gS g) x * u ^ 2 ≤ 5 * gY g * u ^ 2 + VH (gS g) x * (u - p) ^ 2 + (gK g - 5 * gY g) * (u - p) ^ 2 +
      ∑ X ∈ range 5, (KX g X 0 x * (p * p) - 2 / gK g * (KX g X 1 x * (p * w X)) + 1 / gK g * (KX g X 2 x * (w X * w X)) + 2 * (w X * u) - 2 * (p * w X)) := by
  obtain ⟨_, _, _, _, c⟩ := geo F s0 x
  --> left✝² : w✝ < 5;  left✝¹ : VH (gS g) x ≤ (DX (gS g) w✝ x)⁻¹ + 3.44
  --> left✝ : ∀ j < 5, j ≠ w✝ → 0.77 < DX (gS g) j x
  --> c : ∑ j ∈ range 5, 1 / (1.5 + 8.5 * DX (gS g) j x ^ 2) ≤ 1
  have (X) (_ : X < 5) : (DX (gS g) X x)⁻¹ * (u ^ 2 - (u - p) ^ 2) - gY g * (u ^ 2 - (u - p) ^ 2) - 1 / (1.5 + 8.5 * DX (gS g) X x ^ 2) * (gK g * (u - p) ^ 2) ≤ KX g X 0 x * (p * p) - 2 / gK g * (KX g X 1 x * (p * w X)) + 1 / gK g * (KX g X 2 x * (w X * w X)) + 2 * (w X * u) - 2 * (p * w X) := by
    have d := norm_sub_pos_iff.2 (n X)
    --> d : 0 < ‖x - XS (gS g) 0 (X + 1)‖
    simp only [KX, kf, DX, gco, kco, Nat.reduceEqDiff, if_true, if_false, one_ne_zero]
    generalize ‖x - _‖ = D at d ⊢
    --> D : ℝ;  d : 0 < D  ⊢ (long)
    rw [← sub_nonneg]
    exact le_of_le_of_eq (by positivity : 0 ≤ ((1.5 + 8.5 * (gS g * D) ^ 2) * ((1 / (gS g * D) - gY g) * p - w X) - gK g * (u - p)) ^ 2 / (gK g * (1.5 + 8.5 * (gS g * D) ^ 2))) (by norm_num only; field)
  grw [← suml this]; simp only [sum_sub_distrib, ← sum_mul, ← VH_eq, sum_const, card_range, nsmul_eq_mul]; push_cast
  --> ⊢ VH (gS g) x * u ^ 2 ≤ … + (VH (gS g) x * (u ^ 2 - (u - p) ^ 2) - 5 * gY g * (u ^ 2 - (u - p) ^ 2) - (∑ i ∈ range 5, 1 / (1.5 + 8.5 * DX (gS g) i x ^ 2)) * (gK g * (u - p) ^ 2))
  linear_combination mul_le_mul_of_nonneg_right c (by positivity : 0 ≤ gK g * (u - p) ^ 2)
lemma one_bd (h : IX) (C : Chan.Facts) (F : Geo.Facts) (O : One.Facts) {g} (hg : g < GN) {u} (t : Test u) :
    quad 240 (hred g) (zu u) ≤ BI (gd u u) / 2 - 6 * gS g * BI (fun x => ‖x‖⁻¹ * u x ^ 2) - gS g ^ 2 * BI (fun x => VH (gS g) x * u x ^ 2) - gS g ^ 2 * gMu g * BI fun x => u x ^ 2 := by
  obtain ⟨b0, b1, b2, e0, e1, k0, la, ph, yz⟩ := O.1 g hg
  --> b0 : 0 < gB g;  b1 : gB g ≤ 0.77;  b2 : gB g + 1.77 ≤ gS g;  e0 : 0 < gEta g;  e1 : gEta g ≤ 1
  --> k0 : 0 < gK g;  la : gS g ^ 2 * (1.5 / gB g + 1 / (2 * gEta g) + 3.44 - 5 * gY g + gK g) ≤ gLa g
  --> ph : ∀ k < 14, ∑ p ∈ range NV, phdata g p k ^ 2 ≤ 4
  --> yz : ∀ X < 5, ∀ p < NV, ∀ k < 14, ¬(28 ≤ vI p ∧ vI p < 38) ∨ ydata g X p k = 0
  have s1 : 1.77 < gS g := by linarith
  have s0 : 0 < gS g := by linarith
  have I := inner_bd h C hg t e1
  --> I : quad NV (fun p q => if vA q = vA p then adata g (vI p) (vI q) else 0) (zu u) ≤ ((BI (gd u u) / 2 - 6 * gS g * BI fun x => ‖x‖⁻¹ * u x ^ 2) - gNu g * BI fun x => u x ^ 2) - gEta g / 2 * BI (gd (fun x => u x - lc (zu u) x) fun x => u x - lc (zu u) x) - gLa g * BI fun x => (u x - lc (zu u) x) ^ 2
  have tq : Tempered fun x => u x - lc (zu u) x := t.tempered.sub (lc_t h u)
  have B := bar F b0 b1 b2 e0 tq
  --> B : (gS g ^ 2 * BI fun x => VH (gS g) x * (u x - lc (zu u) x) ^ 2) ≤ gEta g / 2 * BI (gd (fun x => u x - lc (zu u) x) fun x => u x - lc (zu u) x) + gS g ^ 2 * (1.5 / gB g + 1 / (2 * gEta g) + 3.44) * BI fun x => (u x - lc (zu u) x) ^ 2
  have P : 0 ≤ quad NV _ (zu u) := O.2.2.1 g hg (zu u)
  --> P : 0 ≤ quad NV (fun p q => (((if vA q = vA p then adata g (vI p) (vI q) else 0) - gS g ^ 2 * if q < p then 2 * wmain g p q else if q = p then wmain g p q else 0) + gF g * ∑ k ∈ range 14, bdata g p k * phdata g q k - if p = q then 2.5 * gF g * gE g else 0) - if p < 240 ∧ q < 240 then hred g p q else 0) (zu u)
  have zq := @zu_eq u
  --> zq : ∀ {p : ℕ}, Test u → ¬(28 ≤ vI p ∧ vI p < 38) → zu u p = BI fun x => ff p x * u x
  generalize zu u = z at *
  --> z : ℕ → ℝ
  --> I : quad NV … z ≤ … - gEta g / 2 * BI (gd (fun x => u x - lc z x) fun x => u x - lc z x) - gLa g * BI fun x => (u x - lc z x) ^ 2
  --> tq : Tempered fun x => u x - lc z x
  --> B : (gS g ^ 2 * BI fun x => VH (gS g) x * (u x - lc z x) ^ 2) ≤ gEta g / 2 * BI (gd (fun x => u x - lc z x) fun x => u x - lc z x) + … * BI fun x => (u x - lc z x) ^ 2
  --> P : 0 ≤ quad NV … z
  --> zq : ∀ {p : ℕ}, Test u → ¬(28 ≤ vI p ∧ vI p < 38) → z p = BI fun x => ff p x * u x
  --> ⊢ quad 240 (hred g) z ≤ …
  let T := fun k => lin NV (fun p => phdata g p k) z
  let w := fun X p => lin 14 (ydata g X p) T
  have W := BI_le (by fun_prop) (by fun_prop) ((ae_all_iff.2 fun X : ℕ => volume.ae_ne (XS (gS g) 0 (X + 1))).mono fun x n _ => ptw F s0 k0 n (u x) (lc z x) fun X => lc (w X) x)
  --> W : (BI fun x => VH (gS g) x * u x ^ 2) ≤ BI fun x => 5 * gY g * u x ^ 2 + VH (gS g) x * (u x - lc z x) ^ 2 + (gK g - 5 * gY g) * (u x - lc z x) ^ 2 + ∑ X ∈ range 5, (KX g X 0 x * (lc z x * lc z x) - 2 / gK g * (KX g X 1 x * (lc z x * lc (w X) x)) + 1 / gK g * (KX g X 2 x * (lc (w X) x * lc (w X) x)) + 2 * (lc (w X) x * u x) - 2 * (lc z x * lc (w X) x))
  bi at W
  have we (X j) (hX : X < 5) (p) (a : p < NV) (q) (b : q < NV) := wmat_eq h F (j := j) s1 hX a b
  --> we : ∀ (X j : ℕ), X < 5 → ∀ p < NV, ∀ q < NV, wmat g X j p q = BI fun x => KX g X j x * (ff p x * ff q x)
  have sy (X j) (hX : X < 5) (p) (a : p < NV) (q) (b : q < NV) : wmat g X j p q = wmat g X j q p := by
    rw [we X j hX p a q b, we X j hX q b p a]; /-> ⊢ (BI fun x => KX g X j x * (ff p x * ff q x)) = BI fun x => KX g X j x * (ff q x * ff p x) -/ exact BI_eq _ fun _ => by ring
  let wm := fun X j p q => if min p q ≤ max p q then wmat g X j (max p q) (min p q) else 0
  have we2 (X j) (hX : X < 5) (p) (a : p < NV) (q) (b : q < NV) : wm X j p q = BI fun x => KX g X j x * (ff p x * ff q x) := by
    rw [← we X j hX p a q b]; /-> ⊢ wm X j p q = wmat g X j p q -/ rcases le_total p q with l | l <;> simp [wm, l, sy X j hX p a q b]
  let Bx := fun X p k => ∑ q ∈ range NV, wm X 1 p q * ydata g X q k + gK g * (∑ q ∈ range NV, ovl p q * ydata g X q k - ydata g X p k) - (∑ m ∈ range 14, phdata g p m * ∑ r ∈ range NV, ydata g X r m * ∑ q ∈ range NV, wm X 2 r q * ydata g X q k) / 2
  have E : ∑ p ∈ range NV, ∑ k ∈ range 14, |∑ X ∈ range 5, Bx X p k - bdata g p k| ≤ gE g := by
    have := (O.2.1 (g / 3) (by omega) (g % 3) (by omega)).resolve_left (by omega)
    --> this : berr (3 * (g / 3) + g % 3) ≤ gE (3 * (g / 3) + g % 3)
    rw [Nat.div_add_mod] at this; /-> this : berr g ≤ gE g -/ exact this
  rw [sumc (n := 5) (g := fun X => quad NV (wmat g X 0) z - 2 / gK g * bil NV 14 (Bx X) z T) fun X hX => by
    --> X : ℕ;  hX : X < 5
    --> ⊢ (((((BI fun x => KX g X 0 x * (lc z x * lc z x)) - 2 / gK g * BI fun x => KX g X 1 x * (lc z x * lc (w X) x)) + 1 / gK g * BI fun x => KX g X 2 x * (lc (w X) x * lc (w X) x)) + 2 * BI fun x => lc (w X) x * u x) - 2 * BI fun x => lc z x * lc (w X) x) = quad NV (wmat g X 0) z - 2 / gK g * bil NV 14 (Bx X) z T
    have o := BI_lc (f := fun _ => 1) (A := ovl) (by fun_prop) (fun p _ q _ => by simp [ovl_eq]) z (w X)
    --> o : (BI fun x => 1 * (lc z x * lc (w X) x)) = bil NV NV ovl z (w X)
    have v : BI (fun x => lc (w X) x * u x) = bil NV 14 (ydata g X) z T := by
      simp only [lc, sum_mul, mul_assoc]; bi; refine sumc fun p a => ?_
      --> p : ℕ;  a : p < NV  ⊢ (w X p * BI fun x => ff p x * u x) = ∑ q ∈ range 14, z p * ydata g X p q * T q
      simp only [w, lin, sum_mul]; refine sumc fun k hk => ?_
      --> k : ℕ;  hk : k < 14  ⊢ (ydata g X p k * T k * BI fun x => ff p x * u x) = z p * ydata g X p k * T k
      rcases yz X hX p a k hk with n | n; rw [zq t n]; ring; /-> n : ydata g X p k = 0 -/ simp [n]
    simp only [one_mul] at o
    --> o : (BI fun x => lc z x * lc (w X) x) = bil NV NV ovl z (w X)
    rw [BI_lc (KX_w ..) (we X 0 hX), BI_lc (KX_w ..) (we2 X 1 hX), BI_lc (KX_w ..) (we2 X 2 hX), o, v]
    --> ⊢ bil NV NV (wmat g X 0) z z - 2 / gK g * bil NV NV (wm X 1) z (w X) + 1 / gK g * bil NV NV (wm X 2) (w X) (w X) + 2 * bil NV 14 (ydata g X) z T - 2 * bil NV NV ovl z (w X) = …
    simp only [w, bil_r]; rw [bil_l, bil_l (B := fun k p => phdata g p k) (t := z)]
    --> ⊢ bil NV NV (wmat g X 0) z z - 2 / gK g * bil NV 14 (fun p j => ∑ q ∈ range NV, wm X 1 p q * ydata g X q j) z T + 1 / gK g * bil NV 14 (fun j q => ∑ p ∈ range 14, phdata g j p * ∑ p_1 ∈ range NV, ydata g X p_1 p * ∑ q_1 ∈ range NV, wm X 2 p_1 q_1 * ydata g X q_1 q) z T + 2 * bil NV 14 (ydata g X) z T - 2 * bil NV 14 (fun p j => ∑ q ∈ range NV, ovl p q * ydata g X q j) z T = …
    have (A B C D : ℕ → ℕ → ℝ) : bil NV 14 (fun p k => A p k + gK g * (B p k - C p k) - D p k / 2) z T = bil NV 14 A z T + gK g * (bil NV 14 B z T - bil NV 14 C z T) - bil NV 14 D z T / 2 := by unfold bil; /-> ⊢ ∑ p ∈ range NV, ∑ q ∈ range 14, z p * … p q * T q = ∑ p ∈ range NV, ∑ q ∈ range 14, z p * A p q * T q + gK g * (∑ p ∈ range NV, ∑ q ∈ range 14, z p * B p q * T q - ∑ p ∈ range NV, ∑ q ∈ range 14, z p * C p q * T q) - (∑ p ∈ range NV, ∑ q ∈ range 14, z p * D p q * T q) / 2 -/ rs
    simp only [Bx]; rw [this, show quad NV (wmat g X 0) z = bil NV NV (wmat g X 0) z z from rfl]; field, sum_sub_distrib, ← mul_sum] at W
  --> W : (BI fun x => VH (gS g) x * u x ^ 2) ≤ (((5 * gY g * BI fun x => u x ^ 2) + BI fun x => VH (gS g) x * (u x - lc z x) ^ 2) + (gK g - 5 * gY g) * BI fun x => (u x - lc z x) ^ 2) + (∑ x ∈ range 5, quad NV (wmat g x 0) z - 2 / gK g * ∑ i ∈ range 5, bil NV 14 (Bx i) z T)
  have m : wmain g = fun p q => ∑ X ∈ range 5, wmat g X 0 p q := rfl
  simp only [quad_sub, quad_add, quad_mul, quad_cut h.n2, quad_diagonal] at P
  --> P : 0 ≤ quad NV (fun i j => if vA j = vA i then adata g (vI i) (vI j) else 0) z - gS g ^ 2 * quad NV (fun i j => if j < i then 2 * wmain g i j else if j = i then wmain g i j else 0) z + gF g * quad NV (fun i j => ∑ k ∈ range 14, bdata g i k * phdata g j k) z - ∑ i ∈ range NV, 2.5 * gF g * gE g * z i ^ 2 - quad 240 (hred g) z
  rw [quad_tri (A := wmain g) (fun p a q b => by rw [m]; exact sumc fun X hX => sy X 0 hX p a q b), m, quad_sum, show quad NV (fun p q => ∑ k ∈ range 14, bdata g p k * phdata g q k) z = bil NV 14 (bdata g) z T from (bil_r _ (fun k p => phdata g p k) _ _).symm, ← mul_sum] at P
  --> P : 0 ≤ … - gS g ^ 2 * ∑ a ∈ range 5, quad NV (wmat g a 0) z + gF g * bil NV 14 (bdata g) z T - 2.5 * gF g * gE g * ∑ i ∈ range NV, z i ^ 2 - quad 240 (hred g) z
  have Z : 0 ≤ ∑ p ∈ range NV, z p ^ 2 := by positivity
  have E2 : bil NV 14 (bdata g) z T - ∑ X ∈ range 5, bil NV 14 (Bx X) z T ≤ gE g * (2.5 * ∑ p ∈ range NV, z p ^ 2) := by
    grw [← E]; unfold bil; rw [sw2 (n := 5), ← sum_sub_distrib, sum_mul]; refine suml fun p a => ?_
    --> p : ℕ;  a : p < NV
    --> ⊢ ∑ q ∈ range 14, z p * bdata g p q * T q - ∑ l ∈ range 14, ∑ i ∈ range 5, z p * Bx i p l * T l ≤ (∑ k ∈ range 14, |∑ X ∈ range 5, Bx X p k - bdata g p k|) * (2.5 * ∑ p ∈ range NV, z p ^ 2)
    rw [← sum_sub_distrib, sum_mul]; refine suml fun k hk => ?_
    --> k : ℕ;  hk : k < 14
    --> ⊢ z p * bdata g p k * T k - ∑ i ∈ range 5, z p * Bx i p k * T k ≤ … * (2.5 * ∑ p ∈ range NV, z p ^ 2)
    have h1 := single_le_sum (fun i _ => sq_nonneg (z i)) (mem_range.2 a)
    --> h1 : z p ^ 2 ≤ ∑ x ∈ range NV, z x ^ 2
    have h2 : T k ^ 2 ≤ 4 * _ := (sum_mul_sq_le_sq_mul_sq _ _ z).trans (mul_le_mul_of_nonneg_right (ph k hk) Z)
    --> h2 : T k ^ 2 ≤ 4 * ∑ i ∈ range NV, z i ^ 2
    have : |z p * T k| ≤ 2.5 * ∑ p ∈ range NV, z p ^ 2 := abs_le.2 ⟨by linarith only [h1, h2, sq_nonneg (z p + T k)], by linarith only [h1, h2, sq_nonneg (z p - T k)]⟩
    grw [← this]; rw [← abs_mul, ← sum_mul, ← mul_sum]; /-> ⊢ z p * bdata g p k * T k - (z p * ∑ i ∈ range 5, Bx i p k) * T k ≤ |(∑ X ∈ range 5, Bx X p k - bdata g p k) * (z p * T k)| -/ exact le_trans (le_of_eq (by ring)) (neg_le_abs _)
  have Q : 0 ≤ BI fun x => (u x - lc z x) ^ 2 := integral_nonneg fun x => mul_nonneg (χ0 x) (sq_nonneg _)
  unfold gF at P; unfold gNu at I
  --> I : … ≤ (… - gS g ^ 2 * (gMu g + 5 * gY g) * BI fun x => u x ^ 2) - … - …
  --> P : 0 ≤ … + 2 * gS g ^ 2 / gK g * bil NV 14 (bdata g) z T - 2.5 * (2 * gS g ^ 2 / gK g) * gE g * ∑ i ∈ range NV, z i ^ 2 - quad 240 (hred g) z
  linear_combination I + B + P + mul_le_mul_of_nonneg_left W (sq_nonneg (gS g)) + mul_le_mul_of_nonneg_right la Q + mul_le_mul_of_nonneg_left E2 (by positivity : 0 ≤ 2 * gS g ^ 2 / gK g)
end CH
end
end

-- Module Rdm
section
noncomputable section
namespace CH
open QM Finset Numerics Real
notation "T4" => ℕ → ℕ → ℕ → ℕ → ℝ
def S2 (n : ℕ) (f : ℕ → ℕ → ℝ) := ∑ p ∈ range n, ∑ q ∈ range n, f p q
def S4 (n : ℕ) (f : T4) := ∑ p ∈ range n, ∑ q ∈ range n, ∑ r ∈ range n, ∑ s ∈ range n, f p q r s
def dl (p q : ℕ) : ℝ := if p = q then 1 else 0
section
variable {n : ℕ} {f g : T4}
lemma S4c (h : ∀ p < n, ∀ q < n, ∀ r < n, ∀ s < n, f p q r s = g p q r s) : S4 n f = S4 n g :=
  sumc fun p a => sumc fun q b => sumc fun r c => sumc fun s d => h p a q b r c s d
lemma S4e (h : ∀ p q r s, f p q r s = g p q r s) : S4 n f = S4 n g := S4c fun _ _ _ _ _ _ _ _ => h ..
lemma S4add : S4 n (fun p q r s => f p q r s + g p q r s) = S4 n f + S4 n g := by simp only [S4, sum_add_distrib]
lemma S4sub : S4 n (fun p q r s => f p q r s - g p q r s) = S4 n f - S4 n g := by simp only [S4, sum_sub_distrib]
lemma S4mul (c : ℝ) : S4 n (fun p q r s => c * f p q r s) = c * S4 n f := by simp only [S4, mul_sum]
lemma S4sum (m) (f : ℕ → T4) : S4 n (fun p q r s => ∑ i ∈ range m, f i p q r s) = ∑ i ∈ range m, S4 n (f i) := by
  symm; unfold S4; rw [sw2]; sc; sc; exact sw2 _
lemma S12 (f : T4) : S4 n f = S4 n fun p q r s => f q p r s := sum_comm
lemma S23 (f : T4) : S4 n f = S4 n fun p q r s => f p r q s := sumc fun _ _ => sum_comm
lemma S34 (f : T4) : S4 n f = S4 n fun p q r s => f p q s r := sumc fun _ _ => sumc fun _ _ => sum_comm
lemma Ssw (f : T4) : S4 n f = S4 n fun p q r s => f q p s r := (S12 f).trans (S34 _)
lemma S4dl (f : ℕ → ℕ → ℕ → ℕ → ℝ) (g : ℕ → ℕ → ℝ) : S4 n (fun p q r s => f p q r s * (dl q s * g p r)) = S2 n fun p r => (∑ q ∈ range n, f p q r q) * g p r := by
  unfold S4 S2; sc; rw [sum_comm]; sc; simp only [sum_mul]; exact sumc fun q h => by simp [dl, h]
lemma inn4 (F : ℕ → ℕ → ℝ) (v w : ℕ → ℕ → Fock) : inner ℝ (∑ p ∈ range n, ∑ q ∈ range n, F p q • v p q) (∑ p ∈ range n, ∑ q ∈ range n, F p q • w p q) = S4 n fun p q r s => F p q * F r s * inner ℝ (v p q) (w r s) := by
  simp only [sum_inner]; simp only [inner_sum, real_inner_smul_left, real_inner_smul_right, S4]; sc; sc; sc; sc; /-> x✝⁶ : x✝⁷ ∈ range n;  x✝⁴ : x✝⁵ ∈ range n;  x✝² : x✝³ ∈ range n;  x✝ : x✝¹ ∈ range n  ⊢ F x✝³ x✝¹ * (F x✝⁷ x✝⁵ * inner ℝ (v x✝⁷ x✝⁵) (w x✝³ x✝¹)) = F x✝⁷ x✝⁵ * F x✝³ x✝¹ * inner ℝ (v x✝⁷ x✝⁵) (w x✝³ x✝¹) -/ ring
lemma gram4 (F : ℕ → ℕ → ℝ) (v : ℕ → ℕ → Fock) : 0 ≤ S4 n fun p q r s => F p q * F r s * inner ℝ (v p q) (v r s) := by
  rw [← inn4]; exact real_inner_self_nonneg
lemma psd_fib {ι} {m M} (h : psd m M) (t : Finset ι) (e : ι → ℕ) (he : ∀ a ∈ t, e a < m) (v : ι → Fock) : 0 ≤ ∑ a ∈ t, ∑ b ∈ t, M (e a) (e b) * inner ℝ (v a) (v b) := …  -- left out, as it's proved elsewhere
end
structure RD (n : ℕ) (γ : ℕ → ℕ → ℝ) (D : T4) : Prop where
  sy : ∀ p q r s, D q p s r = D p q r s
  bd : ∀ p q r s, |D p q r s| ≤ 4
  P : ∀ m M, psd m M → ∀ (e : ℕ → ℕ → ℕ) (F : ℕ → ℕ → ℝ), (∀ p < n, ∀ q < n, e p q < m) → 0 ≤ S4 n fun p q r s => M (e p q) (e r s) * (F p q * F r s) * D p q r s
  G0 : ∀ (F : ℕ → ℕ → ℝ) (c : ℝ), 2 * c * S2 n (fun p q => F p q * γ p q) - c ^ 2 ≤ S4 n fun p q r s => F p q * F r s * (dl q s * γ p r + D p s q r)
  G1 : ∀ F : ℕ → ℕ → ℝ, 0 ≤ S4 n fun p q r s => F p q * F r s * (3 * (dl q s * γ p r) - 2 * D p s r q - D p s q r)
  C : ∀ M, psd n M → 0 ≤ S2 n fun p r => M p r * (8 * γ p r - ∑ q ∈ range n, D p q r q)
  O : ∀ v : ℕ → ℝ, quad n γ v ≤ 2 * ∑ p ∈ range n, v p ^ 2
open SpinOrbitals in
lemma rd_of (m : SpinOrbitals (· % 2) (spinCount 9 5)) (n) : RD n (fun p q => ∑ a ∈ range 2, m.γ (2 * p + a) (2 * q + a))
    (fun p q r s => ∑ a ∈ range 2, ∑ b ∈ range 2, m.Γ (2 * p + a) (2 * q + b) (2 * r + a) (2 * s + b)) := by
  have s2 (f : ℕ → ℝ) : ∑ a ∈ range 2, f a = f 0 + f 1 := by simp [sum_range_succ]
  have d0 (p q a) : δ (2 * p + a) (2 * q + a) = dl p q := by simp [δ, dl]
  have d1 (p q) : δ (2 * p + 0) (2 * q + 1) = 0 := if_neg (by omega)
  have d2 (p q) : δ (2 * p + 1) (2 * q + 0) = 0 := if_neg (by omega)
  have G (p q r s) := m.G p q r s
  --> G : ∀ (p q r s : ℕ), inner ℝ ((m.c q) ((m.a p) m.Ψ)) ((m.c s) ((m.a r) m.Ψ)) = δ q s * m.γ p r - m.Γ p s r q
  have sr (p q r s) : m.Γ p q r s = -m.Γ p q s r := by unfold Γ; /-> ⊢ inner ℝ ((m.a q) ((m.a p) m.Ψ)) ((m.a s) ((m.a r) m.Ψ)) = -inner ℝ ((m.a q) ((m.a p) m.Ψ)) ((m.a r) ((m.a s) m.Ψ)) -/ rw [m.aa s r, inner_neg_right]
  have sl (p q r s) : m.Γ p q r s = -m.Γ q p r s := by unfold Γ; /-> ⊢ inner ℝ ((m.a q) ((m.a p) m.Ψ)) ((m.a s) ((m.a r) m.Ψ)) = -inner ℝ ((m.a p) ((m.a q) m.Ψ)) ((m.a s) ((m.a r) m.Ψ)) -/ rw [m.aa q p, inner_neg_left]
  have gc (p q) : m.γ p q = m.γ q p := real_inner_comm _ _
  let E (a b p q : ℕ) := m.c (2 * q + b) (m.a (2 * p + a) m.Ψ)
  constructor
  --> ⊢ ∀ (p q r s : ℕ), ∑ a ∈ range 2, ∑ b ∈ range 2, m.Γ (2 * q + a) (2 * p + b) (2 * s + a) (2 * r + b) = …
  · intro p q r s; rw [sum_comm]; sc; sc; /-> p q r s : ℕ;  x✝² : x✝³ ∈ range 2;  x✝ : x✝¹ ∈ range 2  ⊢ m.Γ (2 * q + x✝¹) (2 * p + x✝³) (2 * s + x✝¹) (2 * r + x✝³) = m.Γ (2 * p + x✝³) (2 * q + x✝¹) (2 * r + x✝³) (2 * s + x✝¹) -/ rw [sl, sr, neg_neg]
  --> ⊢ ∀ (p q r s : ℕ), |∑ a ∈ range 2, ∑ b ∈ range 2, m.Γ (2 * p + a) (2 * q + b) (2 * r + a) (2 * s + b)| ≤ 4
  · have a (p v) : ‖m.a p v‖ ≤ ‖v‖ := by
      have := m.inner_c p p v v; simp only [δ, if_true, real_inner_self_eq_norm_sq] at this
      --> this : ‖(m.c p) v‖ ^ 2 = 1 * ‖v‖ ^ 2 - ‖(m.a p) v‖ ^ 2
      exact le_of_sq_le_sq (by nlinarith [sq_nonneg ‖m.c p v‖]) (norm_nonneg _)
    have o : ‖m.Ψ‖ ≤ 1 := by have := m.normal; rw [real_inner_self_eq_norm_sq] at this; /-> this : ‖m.Ψ‖ ^ 2 = 1 -/ nlinarith
    have b (p q r s) : |m.Γ p q r s| ≤ 1 := (abs_real_inner_le_norm _ _).trans (mul_le_one₀ ((a _ _).trans ((a _ _).trans o)) (norm_nonneg _) ((a _ _).trans ((a _ _).trans o)))
    intro p q r s; simp only [s2]
    --> p q r s : ℕ
    --> ⊢ |m.Γ (2 * p + 0) (2 * q + 0) (2 * r + 0) (2 * s + 0) + m.Γ (2 * p + 0) (2 * q + 1) (2 * r + 0) (2 * s + 1) + (m.Γ (2 * p + 1) (2 * q + 0) (2 * r + 1) (2 * s + 0) + m.Γ (2 * p + 1) (2 * q + 1) (2 * r + 1) (2 * s + 1))| ≤ 4
    exact ((abs_add_le _ _).trans (add_le_add ((abs_add_le _ _).trans (add_le_add (b ..) (b ..))) ((abs_add_le _ _).trans (add_le_add (b ..) (b ..))))).trans (by norm_num)
  --> ⊢ ∀ (m_1 : ℕ) (M : ℕ → ℕ → ℝ), psd m_1 M → ∀ (e : ℕ → ℕ → ℕ) (F : ℕ → ℕ → ℝ), (∀ p < n, ∀ q < n, e p q < m_1) → 0 ≤ S4 n fun p q r s => M (e p q) (e r s) * (F p q * F r s) * …
  · intro k M h e F he
    --> k : ℕ;  M : ℕ → ℕ → ℝ;  h : psd k M;  e : ℕ → ℕ → ℕ;  F : ℕ → ℕ → ℝ;  he : ∀ p < n, ∀ q < n, e p q < k
    simp only [mul_sum, S4sum]
    --> ⊢ 0 ≤ ∑ x ∈ range 2, ∑ i ∈ range 2, S4 n fun p q r s => M (e p q) (e r s) * (F p q * F r s) * m.Γ (2 * p + x) (2 * q + i) (2 * r + x) (2 * s + i)
    refine sum_nonneg fun a _ => sum_nonneg fun b _ => (psd_fib h (range n ×ˢ range n) (fun x => e x.1 x.2) (fun x h => by simp at h; exact he _ h.1 _ h.2) fun x => F x.1 x.2 • m.a (2 * x.2 + b) (m.a (2 * x.1 + a) m.Ψ)).trans_eq ?_
    --> a : ℕ;  x✝¹ : a ∈ range 2;  b : ℕ;  x✝ : b ∈ range 2
    --> ⊢ ∑ a_1 ∈ range n ×ˢ range n, ∑ b_1 ∈ range n ×ˢ range n, M (e a_1.1 a_1.2) (e b_1.1 b_1.2) * inner ℝ (F a_1.1 a_1.2 • (m.a (2 * a_1.2 + b)) ((m.a (2 * a_1.1 + a)) m.Ψ)) (F b_1.1 b_1.2 • (m.a (2 * b_1.2 + b)) ((m.a (2 * b_1.1 + a)) m.Ψ)) = S4 n fun p q r s => M (e p q) (e r s) * (F p q * F r s) * m.Γ (2 * p + a) (2 * q + b) (2 * r + a) (2 * s + b)
    simp only [sum_product, S4, real_inner_smul_left, real_inner_smul_right, Γ]; sc; sc; sc; sc; /-> x✝⁶ : x✝⁷ ∈ range n;  x✝⁴ : x✝⁵ ∈ range n;  x✝² : x✝³ ∈ range n;  x✝ : x✝¹ ∈ range n  ⊢ M (e x✝⁷ x✝⁵) (e x✝³ x✝¹) * (F x✝³ x✝¹ * (F x✝⁷ x✝⁵ * inner ℝ ((m.a (2 * x✝⁵ + b)) ((m.a (2 * x✝⁷ + a)) m.Ψ)) ((m.a (2 * x✝¹ + b)) ((m.a (2 * x✝³ + a)) m.Ψ)))) = M (e x✝⁷ x✝⁵) (e x✝³ x✝¹) * (F x✝⁷ x✝⁵ * F x✝³ x✝¹) * inner ℝ ((m.a (2 * x✝⁵ + b)) ((m.a (2 * x✝⁷ + a)) m.Ψ)) ((m.a (2 * x✝¹ + b)) ((m.a (2 * x✝³ + a)) m.Ψ)) -/ ring
  --> ⊢ ∀ (F : ℕ → ℕ → ℝ) (c : ℝ), (2 * c * S2 n fun p q => F p q * …) - c ^ 2 ≤ S4 n fun p q r s => F p q * F r s * (dl q s * ∑ a ∈ range 2, m.γ (2 * p + a) (2 * r + a) + ∑ a ∈ range 2, ∑ b ∈ range 2, m.Γ (2 * p + a) (2 * s + b) (2 * q + a) (2 * r + b))
  · intro F c
    --> F : ℕ → ℕ → ℝ;  c : ℝ
    have := real_inner_self_nonneg (x := (∑ p ∈ range n, ∑ q ∈ range n, F p q • (E 0 0 p q + E 1 1 p q)) - c • m.Ψ)
    --> this : 0 ≤ inner ℝ (∑ p ∈ range n, ∑ q ∈ range n, F p q • (E 0 0 p q + E 1 1 p q) - c • m.Ψ) (∑ p ∈ range n, ∑ q ∈ range n, F p q • (E 0 0 p q + E 1 1 p q) - c • m.Ψ)
    rw [real_inner_sub_sub_self, inn4, S4e (g := fun p q r s => F p q * F r s * (dl q s * ∑ a ∈ range 2, m.γ (2 * p + a) (2 * r + a) + ∑ a ∈ range 2, ∑ b ∈ range 2, m.Γ (2 * p + a) (2 * s + b) (2 * q + a) (2 * r + b)))] at this
    --> this : 0 ≤ (S4 n fun p q r s => F p q * F r s * (dl q s * ∑ a ∈ range 2, m.γ (2 * p + a) (2 * r + a) + ∑ a ∈ range 2, ∑ b ∈ range 2, m.Γ (2 * p + a) (2 * s + b) (2 * q + a) (2 * r + b))) - 2 * inner ℝ (∑ p ∈ range n, …) (c • m.Ψ) + inner ℝ (c • m.Ψ) (c • m.Ψ)
    · simp only [real_inner_smul_right] at this
      --> this : 0 ≤ … - 2 * (c * inner ℝ … m.Ψ) + c * inner ℝ (c • m.Ψ) m.Ψ
      simp only [real_inner_smul_left, sum_inner, m.normal, inner_add_left, E, m.adjoint] at this
      --> this : 0 ≤ … - 2 * (c * ∑ x ∈ range n, ∑ x_1 ∈ range n, F x x_1 * (inner ℝ ((m.a (2 * x + 0)) m.Ψ) ((m.a (2 * x_1 + 0)) m.Ψ) + inner ℝ ((m.a (2 * x + 1)) m.Ψ) ((m.a (2 * x_1 + 1)) m.Ψ))) + c * (c * 1)
      simp only [S2, s2, γ] at this ⊢; linarith
    --> this : 0 ≤ (S4 n fun p q r s => F p q * F r s * inner ℝ (E 0 0 p q + E 1 1 p q) (E 0 0 r s + E 1 1 r s)) - 2 * inner ℝ (∑ p ∈ range n, …) (c • m.Ψ) + inner ℝ (c • m.Ψ) (c • m.Ψ)
    --> ⊢ ∀ (p q r s : ℕ), F p q * F r s * inner ℝ (E 0 0 p q + E 1 1 p q) (E 0 0 r s + E 1 1 r s) = …
    intro p q r s; simp only [inner_add_left, inner_add_right, E, G, d0, d1, d2, s2, sr _ _ (2 * r + _) (2 * q + _)]; /-> p q r s : ℕ  ⊢ (long) -/ ring
  --> ⊢ ∀ (F : ℕ → ℕ → ℝ), 0 ≤ S4 n fun p q r s => F p q * F r s * (3 * (dl q s * ∑ a ∈ range 2, m.γ (2 * p + a) (2 * r + a)) - 2 * ∑ a ∈ range 2, ∑ b ∈ range 2, m.Γ (2 * p + a) (2 * s + b) (2 * r + a) (2 * q + b) - ∑ a ∈ range 2, ∑ b ∈ range 2, m.Γ (2 * p + a) (2 * s + b) (2 * q + a) (2 * r + b))
  · intro F
    --> F : ℕ → ℕ → ℝ
    have := add_nonneg (gram4 (n := n) F fun p q => E 0 0 p q - E 1 1 p q) (mul_nonneg zero_le_two (add_nonneg (gram4 (n := n) F (E 0 1)) (gram4 (n := n) F (E 1 0))))
    --> this : 0 ≤ (S4 n fun p q r s => F p q * F r s * inner ℝ (E 0 0 p q - E 1 1 p q) (E 0 0 r s - E 1 1 r s)) + 2 * ((S4 n fun p q r s => F p q * F r s * inner ℝ (E 0 1 p q) (E 0 1 r s)) + S4 n fun p q r s => F p q * F r s * inner ℝ (E 1 0 p q) (E 1 0 r s))
    simp only [← S4add, ← S4mul] at this
    --> this : 0 ≤ S4 n fun p q r s => … + 2 * (… + …)
    refine this.trans_eq (S4e fun p q r s => ?_)
    --> p q r s : ℕ
    --> ⊢ F p q * F r s * inner ℝ (E 0 0 p q - E 1 1 p q) (E 0 0 r s - E 1 1 r s) + 2 * (F p q * F r s * inner ℝ (E 0 1 p q) (E 0 1 r s) + F p q * F r s * inner ℝ (E 1 0 p q) (E 1 0 r s)) = …
    simp only [inner_sub_left, inner_sub_right, E, G, d0, d1, d2, s2, sr _ _ (2 * r + _) (2 * q + _)]; ring
  --> ⊢ ∀ (M : ℕ → ℕ → ℝ), psd n M → 0 ≤ S2 n fun p r => M p r * (8 * ∑ a ∈ range 2, m.γ (2 * p + a) (2 * r + a) - ∑ q ∈ range n, ∑ a ∈ range 2, ∑ b ∈ range 2, m.Γ (2 * p + a) (2 * q + b) (2 * r + a) (2 * q + b))
  · intro M h
    --> M : ℕ → ℕ → ℝ;  h : psd n M
    have (a) (ha : a < 2) (b) (hb : b < 2) := psd_trace h (m.psd_contraction b (I := (range n).image fun q => 2 * q + b) (by simp; intros; omega) n fun p => 2 * p + a) (fun i _ j _ => by
      --> a : ℕ;  ha : a < 2;  b : ℕ;  hb : b < 2;  i : ℕ;  x✝¹ : i < n;  j : ℕ;  x✝ : j < n
      --> ⊢ (↑(spinCount 9 5 b) - δ ((2 * j + a) % 2) b) * m.γ (2 * i + a) (2 * j + a) - ∑ r ∈ image (fun q => 2 * q + b) (range n), m.Γ (2 * i + a) r (2 * j + a) r = (↑(spinCount 9 5 b) - δ ((2 * i + a) % 2) b) * m.γ (2 * j + a) (2 * i + a) - ∑ r ∈ image (fun q => 2 * q + b) (range n), m.Γ (2 * j + a) r (2 * i + a) r
      simp only [Nat.mul_add_mod]; rw [gc]; congr 1; sc; /-> x✝ : x✝¹ ∈ image (fun q => 2 * q + b) (range n)  ⊢ m.Γ (2 * i + a) x✝¹ (2 * j + a) x✝¹ = m.Γ (2 * j + a) x✝¹ (2 * i + a) x✝¹ -/ exact real_inner_comm _ _)
    --> this : ∀ a < 2, ∀ b < 2, 0 ≤ ∑ i ∈ range n, ∑ j ∈ range n, M i j * ((↑(spinCount 9 5 b) - δ ((2 * j + a) % 2) b) * m.γ (2 * i + a) (2 * j + a) - ∑ r ∈ image (fun q => 2 * q + b) (range n), m.Γ (2 * i + a) r (2 * j + a) r)
    have e (b) (f : ℕ → ℝ) : ∑ r ∈ (range n).image (fun q => 2 * q + b), f r = ∑ q ∈ range n, f (2 * q + b) := sum_image fun _ _ _ _ h => by simpa using h
    refine (sum_nonneg (s := range 2) fun a _ => sum_nonneg (s := range 2) fun b _ => this a (by rg) b (by rg)).trans_eq ?_
    --> ⊢ ∑ i ∈ range 2, ∑ i_1 ∈ range 2, ∑ i_2 ∈ range n, ∑ j ∈ range n, M i_2 j * ((↑(spinCount 9 5 i_1) - δ ((2 * j + i) % 2) i_1) * m.γ (2 * i_2 + i) (2 * j + i) - ∑ r ∈ image (fun q => 2 * q + i_1) (range n), m.Γ (2 * i_2 + i) r (2 * j + i) r) = …
    rw [sw22, S2]; sc; sc; simp only [e, s2, sum_add_distrib, Nat.mul_add_mod]; simp [spinCount, δ]; /-> x✝² : x✝³ ∈ range n;  x✝ : x✝¹ ∈ range n  ⊢ (long) -/ ring
  --> ⊢ ∀ (v : ℕ → ℝ), quad n (fun p q => ∑ a ∈ range 2, m.γ (2 * p + a) (2 * q + a)) v ≤ 2 * ∑ p ∈ range n, v p ^ 2
  · intro v
    --> v : ℕ → ℝ
    have h (a) := Fock.psd_inner n (fun p => m.c (2 * p + a) m.Ψ) v
    simp only [m.inner_c, d0, m.normal, mul_one] at h
    have k (a) : quad n (fun p q => m.γ (2 * p + a) (2 * q + a)) v ≤ ∑ p ∈ range n, v p ^ 2 := by
      have := h a; simp only [mul_sub, sub_mul, sum_sub_distrib, sub_nonneg] at this
      --> this : ∑ x ∈ range n, ∑ x_1 ∈ range n, v x * inner ℝ ((m.a (2 * x_1 + a)) m.Ψ) ((m.a (2 * x + a)) m.Ψ) * v x_1 ≤ ∑ x ∈ range n, ∑ x_1 ∈ range n, v x * dl x x_1 * v x_1
      refine le_trans (le_of_eq ?_) (this.trans_eq (sumc fun i hi => by simp [dl, hi, sq]))
      --> ⊢ … = ∑ x ∈ range n, ∑ x_1 ∈ range n, v x * inner ℝ ((m.a (2 * x_1 + a)) m.Ψ) ((m.a (2 * x + a)) m.Ψ) * v x_1
      unfold quad; sc; sc; simp only []; rw [gc]; /-> x✝² : x✝³ ∈ range n;  x✝ : x✝¹ ∈ range n  ⊢ v x✝³ * m.γ (2 * x✝¹ + a) (2 * x✝³ + a) * v x✝¹ = v x✝³ * inner ℝ ((m.a (2 * x✝¹ + a)) m.Ψ) ((m.a (2 * x✝³ + a)) m.Ψ) * v x✝¹ -/ rfl
    simp only [s2, quad_add]; /-> ⊢ quad n (fun i j => m.γ (2 * i + 0) (2 * j + 0)) v + quad n (fun i j => m.γ (2 * i + 1) (2 * j + 1)) v ≤ 2 * ∑ p ∈ range n, v p ^ 2 -/ linarith [k 0, k 1]
def Rf (p q r s : ℕ) := DD (fun D => D) (fun x => ff p x * ff r x) fun x => ff q x * ff s x
def mul4 (n : ℕ) (A B : T4) : T4 := fun p q r s => S2 n fun t u => A p q t u * B t u r s
def Wf (n : ℕ) (A : T4) : T4 := fun p q r s => 2 * A p q r s - mul4 n (fun p q r s => A r s p q) (mul4 n Rf A) p q r s
lemma baz {ι} (I : Finset ι) (f : ι → Config 2 → ℝ) (hf : ∀ a, Rapid (f a)) (A : ι → ι → ℝ) {u : Config 2 → ℝ} (hu : Test u) :
    ∑ a ∈ I, ∑ b ∈ I, (2 * A a b - ∑ c ∈ I, A c a * ∑ d ∈ I, (∫ y, ‖y 1 - y 0‖ * (f c y * f d y)) * A d b) * ((∫ y, f a y * u y) * ∫ y, f b y * u y) ≤ ∫ y, 1 / ‖y 0 - y 1‖ * u y ^ 2 := by
  have K (z : ι → ℝ) : 2 * ∑ a ∈ I, z a * (∫ y, f a y * u y) - ∑ c ∈ I, ∑ d ∈ I, z c * z d * ∫ y, ‖y 1 - y 0‖ * (f c y * f d y) ≤ ∫ y, 1 / ‖y 0 - y 1‖ * u y ^ 2 := by
    have : ∫ y, 2 * ∑ a ∈ I, z a * (f a y * u y) - ∑ c ∈ I, ∑ d ∈ I, z c * z d * (‖y 1 - y 0‖ * (f c y * f d y)) ≤ ∫ y, 1 / ‖y 0 - y 1‖ * u y ^ 2 := by
      refine integral_mono_ae (by fun_prop) (by fun_prop) (ae_distinct.mono fun y h => ?_)
      --> y : Config 2;  h : ∀ (i j : Fin 2), i ≠ j → y i ≠ y j
      --> ⊢ (fun y => …) y ≤ (fun y => 1 / ‖y 0 - y 1‖ * u y ^ 2) y
      have p : 0 < ‖y 0 - y 1‖ := norm_sub_pos_iff.2 (h 0 1 (by simp))
      have (w : ℝ) : 2 * w * u y - ‖y 0 - y 1‖ * w * w ≤ 1 / ‖y 0 - y 1‖ * u y ^ 2 := by field_simp; /-> ⊢ w * ‖y 0 - y 1‖ * (2 * u y - w * ‖y 0 - y 1‖) ≤ u y ^ 2 -/ nlinarith [sq_nonneg (u y - w * ‖y 0 - y 1‖)]
      refine le_trans (le_of_eq ?_) (this (∑ a ∈ I, z a * f a y))
      --> ⊢ … = (2 * ∑ a ∈ I, z a * f a y) * u y - (‖y 0 - y 1‖ * ∑ a ∈ I, z a * f a y) * ∑ a ∈ I, z a * f a y
      simp only [norm_sub_rev (y 1)]; /-> ⊢ 2 * ∑ a ∈ I, z a * (f a y * u y) - ∑ x ∈ I, ∑ x_1 ∈ I, z x * z x_1 * (‖y 0 - y 1‖ * (f x y * f x_1 y)) = … -/ congr 1 <;> rs
    simpa (disch := intros; fun_prop) only [integral_sub, integral_finsetSum, integral_const_mul] using this
  refine le_trans (le_of_eq ?_) (K fun a => ∑ b ∈ I, A a b * ∫ y, f b y * u y)
  --> ⊢ … = (2 * ∑ a ∈ I, (∑ b ∈ I, A a b * ∫ (y : Config 2), f b y * u y) * ∫ (y : Config 2), f a y * u y) - ∑ c ∈ I, ∑ d ∈ I, ((∑ b ∈ I, A c b * ∫ (y : Config 2), f b y * u y) * ∑ b ∈ I, A d b * ∫ (y : Config 2), f b y * u y) * ∫ (y : Config 2), ‖y 1 - y 0‖ * (f c y * f d y)
  simp only [sub_mul, sum_sub_distrib]; congr 1; /-> ⊢ ∑ x ∈ I, ∑ x_1 ∈ I, 2 * A x x_1 * ((∫ (y : Config 2), f x y * u y) * ∫ (y : Config 2), f x_1 y * u y) = 2 * … -/ rs
  --> ⊢ ∑ x ∈ I, ∑ x_1 ∈ I, (∑ c ∈ I, A c x * ∑ d ∈ I, … * A d x_1) * ((∫ (y : Config 2), f x y * u y) * ∫ (y : Config 2), f x_1 y * u y) = …
  simp only [sum_mul, mul_sum]
  --> ⊢ ∑ x ∈ I, ∑ x_1 ∈ I, ∑ x_2 ∈ I, ∑ i ∈ I, A x_2 x * ((∫ (y : Config 2), ‖y 1 - y 0‖ * (f x_2 y * f i y)) * A i x_1) * … = ∑ x ∈ I, ∑ x_1 ∈ I, ∑ x_2 ∈ I, ∑ i ∈ I, (A x i * ∫ (y : Config 2), f i y * u y) * (A x_1 x_2 * ∫ (y : Config 2), f x_2 y * u y) * ∫ (y : Config 2), ‖y 1 - y 0‖ * (f x y * f x_1 y)
  have s22 (g : ι → ι → ι → ι → ℝ) : ∑ a ∈ I, ∑ b ∈ I, ∑ c ∈ I, ∑ d ∈ I, g a b c d = ∑ c ∈ I, ∑ d ∈ I, ∑ b ∈ I, ∑ a ∈ I, g a b c d := by
    rw [sum_comm]; symm; rw [sum_comm_cycle]; sc; /-> x✝¹ : ι;  x✝ : x✝¹ ∈ I  ⊢ ∑ x ∈ I, ∑ y ∈ I, ∑ a ∈ I, g a x✝¹ x y = ∑ x ∈ I, ∑ c ∈ I, ∑ d ∈ I, g x x✝¹ c d -/ exact sum_comm_cycle
  rw [s22]; /-> ⊢ ∑ c ∈ I, ∑ d ∈ I, ∑ b ∈ I, ∑ a ∈ I, A c a * ((∫ (y : Config 2), ‖y 1 - y 0‖ * (f c y * f d y)) * A d b) * ((∫ (y : Config 2), f a y * u y) * ∫ (y : Config 2), f b y * u y) = … -/ rs
def Vee (x : Config 9) := ∑ i, ∑ j ∈ Iio i, 1 / ‖x i - x j‖
lemma ex_rd (h : IX) {ψ : Config 9 → ℝ} (t : Test ψ) (P : Pauli 5 ψ) (n : ∫ x, ψ x ^ 2 = 1) : ∃ γ D, RD 140 γ D ∧ (∀ p < 140, ∀ q < 140, γ p q = ∑ i, rdm₁ ψ i (orb p) (orb q)) ∧
    ∀ A, S4 140 (fun p q r s => Wf 140 A p q r s * D p q r s) ≤ 2 * ∫ x, Vee x * ψ x ^ 2 := by
  obtain ⟨m, h1, h2⟩ := exists_spinOrbitals (n := 280) (f := fun p => orb (p / 2)) (· % 2) (by norm_num) P t.rapid n (fun _ _ => orb_r _) (psd_congr h.g fun p _ q _ => by
    --> p : ℕ;  x✝¹ : p < 280;  q : ℕ;  x✝ : q < 280
    --> ⊢ (if p = q then 1 else 0) - (if p % 2 = q % 2 then 1 else 0) * ovl (p / 2) (q / 2) = SpinOrbitals.δ p q - SpinOrbitals.δ (p % 2) (q % 2) * ∫ (y : Space), orb (p / 2) y * orb (q / 2) y
    simp only [orb, mul_mul_mul_comm (χ _), χχ, ← ovl_eq]; /-> ⊢ ((if p = q then 1 else 0) - (if p % 2 = q % 2 then 1 else 0) * BI fun x => ff (p / 2) x * ff (q / 2) x) = SpinOrbitals.δ p q - SpinOrbitals.δ (p % 2) (q % 2) * ∫ (y : Space), χ y * (ff (p / 2) y * ff (q / 2) y) -/ rfl)
  --> m : SpinOrbitals (fun x => x % 2) (spinCount 9 5)
  --> h1 : ∀ p < 280, ∀ q < 280, p % 2 = q % 2 → m.γ p q = spinRdm₁ 5 ψ (p % 2) (orb (p / 2)) (orb (q / 2))
  --> h2 : ∀ p < 280, ∀ q < 280, ∀ r < 280, ∀ s < 280, p % 2 = r % 2 → q % 2 = s % 2 → m.Γ p q r s = spinRdm₂ 5 ψ (p % 2) (q % 2) (orb (p / 2)) (orb (q / 2)) (orb (r / 2)) (orb (s / 2))
  have e (p a) (h : a < 2) : (2 * p + a) % 2 = a ∧ (2 * p + a) / 2 = p := by omega
  refine ⟨_, _, rd_of m 140, fun p _ q _ => ?_, fun A => ?_⟩
  --> p : ℕ;  x✝¹ : p < 140;  q : ℕ;  x✝ : q < 140
  --> ⊢ ∑ a ∈ range 2, m.γ (2 * p + a) (2 * q + a) = ∑ i, rdm₁ ψ i (orb p) (orb q)
  · rw [sum_by_spin 5]; /-> ⊢ ∑ a ∈ range 2, m.γ (2 * p + a) (2 * q + a) = ∑ s ∈ range 2, ∑ i with spin 5 i = s, rdm₁ ψ i (orb p) (orb q) -/ exact sumc fun a ha => by rw [h1 _ (by omega) _ (by omega) (by omega)]; simp only [e _ _ ha]; /-> a : ℕ;  ha : a < 2  ⊢ spinRdm₁ 5 ψ a (orb p) (orb q) = ∑ i with spin 5 i = a, rdm₁ ψ i (orb p) (orb q) -/ rfl
  --> A : ℕ → ℕ → ℕ → ℕ → ℝ
  --> ⊢ (S4 140 fun p q r s => Wf 140 A p q r s * ∑ a ∈ range 2, ∑ b ∈ range 2, m.Γ (2 * p + a) (2 * q + b) (2 * r + a) (2 * s + b)) ≤ …
  have : 2 * ∫ x, Vee x * ψ x ^ 2 = ∑ i, ∑ j ∈ Iio i, ((∫ x, 1 / ‖x i - x j‖ * ψ x ^ 2) + ∫ x, 1 / ‖x j - x i‖ * ψ x ^ 2) := by
    simp (disch := intros; fun_prop) only [Vee, sum_mul, integral_finsetSum, mul_sum]; sc; sc
    --> x✝³ : Fin 9;  x✝² : x✝³ ∈ univ;  x✝¹ : Fin 9;  x✝ : x✝¹ ∈ Iio x✝³
    --> ⊢ 2 * ∫ (a : Config 9), 1 / ‖a x✝³ - a x✝¹‖ * ψ a ^ 2 = (∫ (x : Config 9), 1 / ‖x x✝³ - x x✝¹‖ * ψ x ^ 2) + ∫ (x : Config 9), 1 / ‖x x✝¹ - x x✝³‖ * ψ x ^ 2
    rw [two_mul]; congr 2; ext x; /-> x : Config 9  ⊢ 1 / ‖x x✝³ - x x✝¹‖ * ψ x ^ 2 = 1 / ‖x x✝¹ - x x✝³‖ * ψ x ^ 2 -/ rw [norm_sub_rev]
  rw [this, sum_pairs_by_spin 5 fun i j => ∫ x, 1 / ‖x i - x j‖ * ψ x ^ 2]
  --> ⊢ … ≤ ∑ s ∈ range 2, ∑ t ∈ range 2, ∑ i with spin 5 i = s, ∑ j with spin 5 j = t ∧ j ≠ i, ∫ (x : Config 9), 1 / ‖x i - x j‖ * ψ x ^ 2
  simp only [mul_sum, S4sum]
  --> ⊢ (∑ x ∈ range 2, ∑ i ∈ range 2, S4 140 fun p q r s => Wf 140 A p q r s * m.Γ (2 * p + x) (2 * q + i) (2 * r + x) (2 * s + i)) ≤ …
  refine suml fun a ha => suml fun b hb => le_trans (le_of_eq ?_) (lift_pairs (I := range 140 ×ˢ range 140) (f := fun x => orb x.1) (g := fun x => orb x.2) (w := fun y => 1 / ‖y 0 - y 1‖) a b P t (by fun_prop) (fun _ _ => ⟨orb_r _, orb_r _⟩) fun u hu _ => baz (ι := ℕ × ℕ) _ (fun x y => orb x.1 (y 0) * orb x.2 (y 1)) (fun _ => by fun_prop) (fun x y => A x.1 x.2 y.1 y.2) hu)
  --> a : ℕ;  ha : a < 2;  b : ℕ;  hb : b < 2  ⊢ (long)
  have R (p q r s) : ∫ y : Config 2, ‖y 1 - y 0‖ * (orb p (y 0) * orb q (y 1) * (orb r (y 0) * orb s (y 1))) = Rf p q r s := by
    rw [Rf, DD_eq, integral_integral (I3 (fun x => χ x * (ff p x * ff r x)) (fun x => χ x * (ff q x * ff s x)) (by fun_prop) (by fun_prop)), ← (measurePreserving_finTwoArrow (volume : Measure Space)).integral_comp']
    --> ⊢ … = ∫ (x : Fin 2 → Space), χ (MeasurableEquiv.finTwoArrow x).1 * (ff p (MeasurableEquiv.finTwoArrow x).1 * ff r (MeasurableEquiv.finTwoArrow x).1) * (χ (MeasurableEquiv.finTwoArrow x).2 * (ff q (MeasurableEquiv.finTwoArrow x).2 * ff s (MeasurableEquiv.finTwoArrow x).2)) * ‖(MeasurableEquiv.finTwoArrow x).2 - (MeasurableEquiv.finTwoArrow x).1‖ ∂Measure.pi fun x => volume
    congr 1; ext y; simp [orb, χ]; /-> y : Config 2  ⊢ (if ‖y 1‖ ≤ 1 then if ‖y 0‖ ≤ 1 then if ‖y 1‖ ≤ 1 then if ‖y 0‖ ≤ 1 then ‖y 1 - y 0‖ * (ff p (y 0) * ff q (y 1) * (ff r (y 0) * ff s (y 1))) else 0 else 0 else 0 else 0) = if ‖y 1‖ ≤ 1 then if ‖y 0‖ ≤ 1 then ff p (y 0) * ff r (y 0) * (ff q (y 1) * ff s (y 1)) * ‖y 1 - y 0‖ else 0 else 0 -/ split_ifs <;> ring
  simp only [sum_product, R]
  --> ⊢ (S4 140 fun p q r s => Wf 140 A p q r s * m.Γ (2 * p + a) (2 * q + b) (2 * r + a) (2 * s + b)) = ∑ x ∈ range 140, ∑ x_1 ∈ range 140, ∑ x_2 ∈ range 140, ∑ x_3 ∈ range 140, (2 * A x x_1 x_2 x_3 - ∑ x_4 ∈ range 140, ∑ x_5 ∈ range 140, A x_4 x_5 x x_1 * ∑ x ∈ range 140, ∑ x_6 ∈ range 140, Rf x_4 x_5 x x_6 * A x x_6 x_2 x_3) * spinRdm₂ 5 ψ a b (orb x) (orb x_1) (orb x_2) (orb x_3)
  exact S4c fun p _ q _ r _ s _ => by rw [h2 _ (by omega) _ (by omega) _ (by omega) _ (by omega) (by omega) (by omega)]; simp only [e _ _ ha, e _ _ hb]; /-> p : ℕ;  x✝³ : p < 140;  q : ℕ;  x✝² : q < 140;  r : ℕ;  x✝¹ : r < 140;  s : ℕ;  x✝ : s < 140  ⊢ Wf 140 A p q r s * spinRdm₂ 5 ψ a b (orb p) (orb q) (orb r) (orb s) = (2 * A p q r s - ∑ x ∈ range 140, ∑ x_1 ∈ range 140, A x x_1 p q * ∑ x_2 ∈ range 140, ∑ x_3 ∈ range 140, Rf x x_1 x_2 x_3 * A x_2 x_3 r s) * spinRdm₂ 5 ψ a b (orb p) (orb q) (orb r) (orb s) -/ rfl
end CH
end
end

-- Module Two
def Two.Facts : Prop :=
  (∀ «L» : ℕ, «L» < (13 : ℕ) → (∀ «M» : ℕ, «M» < (25 : ℕ) → (∀ «a» : ℕ, «a» < (49 : ℕ) → (∀ «b» : ℕ, «b» < (49 : ℕ) → ((|(Numerics.«cg» «L» «M» «a» «b»)|) ≤ (2 : ℝ)))))) ∧
  (∀ «a» : ℕ, «a» < (49 : ℕ) → (∀ «b» : ℕ, «b» < (49 : ℕ) → (∀ «c» : ℕ, «c» < (49 : ℕ) → (∀ «d» : ℕ, … (the rest restates the numerics in Lean)
section
noncomputable section
namespace CH
open QM Finset Numerics Real
lemma bsum {n : ℕ} {f : ℕ → ℝ} {e : ℝ} (N : ℝ) (h : ∀ i < n, |f i| ≤ e) (hn : n ≤ N) (e0 : 0 ≤ e) : |∑ i ∈ range n, f i| ≤ N * e :=
  (abs_sum_le_sum_abs _ _).trans ((suml h).trans (by simp; /-> ⊢ ↑n * e ≤ N * e -/ gcongr))
lemma bs {n : ℕ} {f : ℕ → ℝ} {e : ℝ} (h : ∀ i < n, |f i| ≤ e) : |∑ i ∈ range n, f i| ≤ n * e :=
  (abs_sum_le_sum_abs _ _).trans ((suml h).trans (by simp))
lemma bm {a b A B : ℝ} (h : |a| ≤ A) (k : |b| ≤ B) : |a * b| ≤ A * B := by
  rw [abs_mul]; exact mul_le_mul h k (abs_nonneg _) ((abs_nonneg _).trans h)
lemma bL {f : ℕ → ℕ → ℝ} {e : ℝ} (h : ∀ L < 13, ∀ M < 2 * L + 1, |f L M| ≤ e) : |∑ L ∈ range 13, ∑ M ∈ range (2 * L + 1), f L M| ≤ (13:ℕ) * (25 * e) :=
  bs fun L l => bsum 25 (h L l) (by norm_cast; omega) ((abs_nonneg _).trans (h 0 (by omega) 0 (by omega)))
lemma le1 {n i : ℕ} {f : ℕ → ℝ} {e : ℝ} (h : ∑ i ∈ range n, f i ≤ e) (p : ∀ i, 0 ≤ f i) (hi : i < n) : f i ≤ e :=
  (single_le_sum (fun i _ => p i) (mem_range.2 hi)).trans h
lemma kd_eq : kd = dl := by ext; simp [kd, dl]
lemma nz_skip (n) (f g : ℕ → ℝ) : (if ∑ i ∈ range n, nzr (f i) * nzr (g i) = 0 then 0 else ∑ i ∈ range n, f i * g i) = ∑ i ∈ range n, f i * g i :=
  ite_eq_right_iff.2 fun h => (sum_eq_zero fun i hi => by have := mul_eq_zero.1 (sum_eq_zero_iff.1 h i hi); simpa [nzr] using this).symm
lemma ytab_eq (c e L x y) : ytab c e L x y = ∑ t ∈ range NK, fdata c e L x t * fdata c e L y t := nz_skip NK _ _
lemma tA_eq (L a b c d) : tA L a b c d = ∑ M ∈ range (2 * L + 1), cg L M a b * cg L M c d := by
  rw [tA]; split_ifs with h; swap; /-> h : ¬tri L (lof a) (lof b) * tri L (lof c) (lof d) = 0  ⊢ tA0 L a b c d = ∑ M ∈ range (2 * L + 1), cg L M a b * cg L M c d -/ exact nz_skip _ (cg L · a b) (cg L · c d)
  --> h : tri L (lof a) (lof b) * tri L (lof c) (lof d) = 0
  --> ⊢ 0 = ∑ M ∈ range (2 * L + 1), cg L M a b * cg L M c d
  rcases mul_eq_zero.1 h with h | h <;> simp [cg, h]
def ful (X : ℕ → T4) : T4 := fun p q r s => ∑ L ∈ range 13, X L (vI p) (vI q) (vI r) (vI s) * tA L (vA p) (vA q) (vA r) (vA s)
def fuT (t : ℕ) (X : ℕ → T4) : T4 := fun p q r s => ∑ L ∈ range 13, X L (vI p) (vI q) (vI r) (vI s) * tT t L (vA p) (vA q) (vA r) (vA s)
def Bd (X : ℕ → T4) (B : ℝ) := ∀ L < 13, ∀ i < 28, ∀ j < 28, ∀ k < 28, ∀ l < 28, |X L i j k l| ≤ B
def Nr (A B : T4) (e : ℝ) := ∀ p < 140, ∀ q < 140, ∀ r < 140, ∀ s < 140, |A p q r s - B p q r s| ≤ e
lemma Nr.tr {A B C e f} (h : Nr A B e) (k : Nr B C f) : Nr A C (e + f) := fun p a q b r c s d =>
  (abs_sub_le _ _ _).trans (add_le_add (h p a q b r c s d) (k p a q b r c s d))
def pr (D A : T4) := S4 140 fun p q r s => A p q r s * D p q r s
lemma Nr.pr {A B e γ D} (h : Nr A B e) (R : RD 140 γ D) (l : e ≤ 1e-18) : |pr D A - pr D B| ≤ 1e-8 := by
  simp only [CH.pr, ← S4sub, ← sub_mul]
  --> ⊢ |S4 140 fun p q r s => (A p q r s - B p q r s) * D p q r s| ≤ 1e-8
  exact (bs fun p a => bs fun q b => bs fun r c => bs fun s d => bm ((h p a q b r c s d).trans l) (R.bd ..)).trans (by norm_num)
def rcp (t : ℕ) (X : ℕ → T4) : ℕ → T4 := fun L i j k l => ∑ K ∈ range 13, X K i j k l * wmul t K L i j k l
def mm (X Z : ℕ → T4) : ℕ → T4 := fun L i j k l => ∑ u ∈ range 28, ∑ v ∈ range 28, if tri L (lr u) (lr v) = 0 then 0 else X L i j u v * Z L u v k l
section
variable (h : IX) (F : Two.Facts)
include h
lemma IX.lo {p} (a : p < 140) : lof (vA p) = lr (vI p) := (h.v p (by have := h.n2; omega)).2
lemma ful_mask {X Z : ℕ → T4} (e : ∀ L i j k l, okk L i j k l ≠ 0 → X L i j k l = Z L i j k l) : Nr (ful X) (ful Z) 0 := by
  intro p a q b r c s d; rw [abs_nonpos_iff, sub_eq_zero]; refine sumc fun L _ => ?_
  --> p : ℕ;  a : p < 140;  q : ℕ;  b : q < 140;  r : ℕ;  c : r < 140;  s : ℕ;  d : s < 140;  L : ℕ
  --> x✝ : L < 13
  --> ⊢ X L (vI p) (vI q) (vI r) (vI s) * tA L (vA p) (vA q) (vA r) (vA s) = Z L (vI p) (vI q) (vI r) (vI s) * tA L (vA p) (vA q) (vA r) (vA s)
  rw [tA, h.lo a, h.lo b, h.lo c, h.lo d]; split_ifs with k; simp; /-> k : ¬tri L (lr (vI p)) (lr (vI q)) * tri L (lr (vI r)) (lr (vI s)) = 0  ⊢ X L (vI p) (vI q) (vI r) (vI s) * tA0 L (vA p) (vA q) (vA r) (vA s) = Z L (vI p) (vI q) (vI r) (vI s) * tA0 L (vA p) (vA q) (vA r) (vA s) -/ rw [e _ _ _ _ _ k]
lemma Bd.at {X B} (x : Bd X B) {L p q r s} (l : L < 13) (a : p < 140) (b : q < 140) (c : r < 140) (d : s < 140) : |X L (vI p) (vI q) (vI r) (vI s)| ≤ B :=
  x L l _ (h.a p a).1 _ (h.a q b).1 _ (h.a r c).1 _ (h.a s d).1
lemma Rf_eq : Nr Rf (fuT 5 tR0) 0 := by
  intro p a q b r c s d; rw [abs_nonpos_iff, sub_eq_zero]
  --> p : ℕ;  a : p < 140;  q : ℕ;  b : q < 140;  r : ℕ;  c : r < 140;  s : ℕ;  d : s < 140
  --> ⊢ Rf p q r s = fuT 5 tR0 p q r s
  have l (p) (a : p < 140) : lof (vA p) < 7 := lof_lt.2 (h.a p a).2.1
  have := l p a; have := l q b; have := l r c; have := l s d
  --> this✝² : lof (vA p) < 7;  this✝¹ : lof (vA q) < 7;  this✝ : lof (vA r) < 7;  this : lof (vA s) < 7
  rw [Rf, DD_gen ker3 I3 K3 (ff_mul (L := 13) (by omega)) (ff_mul (L := 13) (by omega)), sumc fun a h => if_pos h, sum_sh]
  --> ⊢ ∑ l ∈ range 13, ∑ m ∈ range (2 * l + 1), ∑ m_1 ∈ range 56, Gn (vA p) (vA r) (l * l + m) * cprod (vI p) (vI r) m_1 * ∑ n ∈ range 56, Gn (vA q) (vA s) (l * l + m) * cprod (vI q) (vI s) n * (4 * π / (2 * ↑(lof (l * l + m)) + 1) * dbl3 (lof (l * l + m)) m_1 n) = fuT 5 tR0 p q r s
  refine sumc fun K _ => ?_
  --> K : ℕ;  x✝ : K < 13
  --> ⊢ ∑ m ∈ range (2 * K + 1), ∑ m_1 ∈ range 56, Gn (vA p) (vA r) (K * K + m) * cprod (vI p) (vI r) m_1 * ∑ n ∈ range 56, Gn (vA q) (vA s) (K * K + m) * cprod (vI q) (vI s) n * (4 * π / (2 * ↑(lof (K * K + m)) + 1) * dbl3 (lof (K * K + m)) m_1 n) = tR0 K (vI p) (vI q) (vI r) (vI s) * tT 5 K (vA p) (vA q) (vA r) (vA s)
  simp only [tT, Nat.reduceEqDiff, if_false, mul_sum (range (2 * K + 1))]
  --> ⊢ … = ∑ i ∈ range (2 * K + 1), tR0 K (vI p) (vI q) (vI r) (vI s) * (fourpi K * (gaunt7 (vA p) (vA r) (K * K + i) * gaunt7 (vA q) (vA s) (K * K + i)))
  refine sumc fun m hm => ?_
  --> m : ℕ;  hm : m < 2 * K + 1
  --> ⊢ … = tR0 K (vI p) (vI q) (vI r) (vI s) * (fourpi K * (gaunt7 (vA p) (vA r) (K * K + m) * gaunt7 (vA q) (vA s) (K * K + m)))
  have e := lof_eq hm
  --> e : lof (K * K + m) = K
  rw [Gn_eq (by omega) (by omega) (by omega), Gn_eq (by omega) (by omega) (by omega), e]
  --> ⊢ ∑ m_1 ∈ range 56, gaunt (vA p) (vA r) (K * K + m) * cprod (vI p) (vI r) m_1 * ∑ n ∈ range 56, gaunt (vA q) (vA s) (K * K + m) * cprod (vI q) (vI s) n * (4 * π / (2 * ↑K + 1) * dbl3 K m_1 n) = …
  simp only [tR0, rrad, rpot, gaunt7, fourpi]; /-> ⊢ … = (∑ m ∈ range 56, cprod (vI p) (vI r) m * ∑ n ∈ range 56, cprod (vI q) (vI s) n * dbl3 K m n) * (4 * π / (2 * ↑K + 1) * (gaunt (vA p) (vA r) (K * K + m) * gaunt (vA q) (vA s) (K * K + m))) -/ rs
include F
lemma cgb {L M p q} (l : L < 13) (m : M < 2 * L + 1) (a : p < 140) (b : q < 140) : |cg L M (vA p) (vA q)| ≤ 2 := F.1 L l M (by omega) _ (h.a p a).2.1 _ (h.a q b).2.1
lemma ful_b {X} (x : Bd X 10000) {p q r s} (a : p < 140) (b : q < 140) (c : r < 140) (d : s < 140) : |ful X p q r s| ≤ 2e7 := by
  simp only [ful, tA_eq, mul_sum]
  --> ⊢ |∑ x ∈ range 13, ∑ i ∈ range (2 * x + 1), X x (vI p) (vI q) (vI r) (vI s) * (cg x i (vA p) (vA q) * cg x i (vA r) (vA s))| ≤ 2e7
  exact (bL fun L l M m => bm (x.at h l a b c d) (bm (cgb h F l m a b) (cgb h F l m c d))).trans (by norm_num)
lemma rcp_nr {t X B} (ht : t < 6) (x : Bd X B) : Nr (fuT t X) (ful (rcp t X)) ((13:ℕ) * (B * tiny)) := by
  intro p a q b r c s d
  --> p : ℕ;  a : p < 140;  q : ℕ;  b : q < 140;  r : ℕ;  c : r < 140;  s : ℕ;  d : s < 140
  --> ⊢ |fuT t X p q r s - ful (rcp t X) p q r s| ≤ ↑13 * (B * tiny)
  have e := F.2.1 _ (h.a p a).2.1 _ (h.a q b).2.1 _ (h.a r c).2.1 _ (h.a s d).2.1
  --> e : angerr (vA p) (vA q) (vA r) (vA s) ≤ tiny
  simp only [fuT, ful, rcp, sum_mul]; rw [sum_comm]; simp only [mul_assoc, ← mul_sum, ← sum_sub_distrib, ← mul_sub]
  --> ⊢ |∑ x ∈ range 13, X x (vI p) (vI q) (vI r) (vI s) * (tT t x (vA p) (vA q) (vA r) (vA s) - ∑ i ∈ range 13, wmul t x i (vI p) (vI q) (vI r) (vI s) * tA i (vA p) (vA q) (vA r) (vA s))| ≤ ↑13 * (B * tiny)
  refine bs fun K k => bm (x.at h k a b c d) ?_
  --> K : ℕ;  k : K < 13
  --> ⊢ |tT t K (vA p) (vA q) (vA r) (vA s) - ∑ i ∈ range 13, wmul t K i (vI p) (vI q) (vI r) (vI s) * tA i (vA p) (vA q) (vA r) (vA s)| ≤ tiny
  simp only [angerr, h.lo a, h.lo b, h.lo c, h.lo d] at e
  --> e : (if ∑ x ∈ range 13, |tA x (vA p) (vA q) (vA r) (vA s)| = 0 then ∑ t ∈ range 6, ∑ K ∈ range 13, |tT t K (vA p) (vA q) (vA r) (vA s)| else ∑ x ∈ range 6, ∑ x_1 ∈ range 13, |tT x x_1 (vA p) (vA q) (vA r) (vA s) - ∑ x_2 ∈ range 13, w6 x x_1 x_2 (lr (vI p)) (lr (vI q)) (lr (vI r)) (lr (vI s)) * tA x_2 (vA p) (vA q) (vA r) (vA s)|) ≤ tiny
  split_ifs at e with z
  --> z : ∑ x ∈ range 13, |tA x (vA p) (vA q) (vA r) (vA s)| = 0
  --> e : ∑ t ∈ range 6, ∑ K ∈ range 13, |tT t K (vA p) (vA q) (vA r) (vA s)| ≤ tiny
  · rw [sum_eq_zero fun L l => by rw [abs_nonpos_iff.1 (le1 z.le (fun _ => abs_nonneg _) (mem_range.1 l)), mul_zero], sub_zero]
    --> ⊢ |tT t K (vA p) (vA q) (vA r) (vA s)| ≤ tiny
    have := le1 (le1 e (fun _ => by positivity) ht) (fun _ => abs_nonneg _) k; /-> this : |tT t K (vA p) (vA q) (vA r) (vA s)| ≤ tiny -/ exact this
  --> z : ¬∑ x ∈ range 13, |tA x (vA p) (vA q) (vA r) (vA s)| = 0
  --> e : ∑ x ∈ range 6, ∑ x_1 ∈ range 13, |tT x x_1 (vA p) (vA q) (vA r) (vA s) - ∑ x_2 ∈ range 13, w6 x x_1 x_2 (lr (vI p)) (lr (vI q)) (lr (vI r)) (lr (vI s)) * tA x_2 (vA p) (vA q) (vA r) (vA s)| ≤ tiny
  · have := le1 (le1 e (fun _ => by positivity) ht) (fun _ => abs_nonneg _) k; /-> this : |tT t K (vA p) (vA q) (vA r) (vA s) - ∑ x ∈ range 13, w6 t K x (lr (vI p)) (lr (vI q)) (lr (vI r)) (lr (vI s)) * tA x (vA p) (vA q) (vA r) (vA s)| ≤ tiny -/ exact this
lemma mm_nr {X Z} (x : Bd X 10000) (z : Bd Z 10000) : Nr (mul4 140 (ful X) (ful Z)) (ful (mm X Z)) 1e-41 := by
  intro p a q b r c s d
  --> p : ℕ;  a : p < 140;  q : ℕ;  b : q < 140;  r : ℕ;  c : r < 140;  s : ℕ;  d : s < 140
  --> ⊢ |mul4 140 (ful X) (ful Z) p q r s - ful (mm X Z) p q r s| ≤ 1e-41
  let G (u v : ℕ) (o : ℕ → ℕ → ℕ → ℕ → ℝ) := ∑ L ∈ range 13, ∑ M ∈ range (2 * L + 1), ∑ K ∈ range 13, ∑ J ∈ range (2 * K + 1),
    (X L (vI p) (vI q) u v * cg L M (vA p) (vA q)) * (Z K u v (vI r) (vI s) * cg K J (vA r) (vA s)) * o L M K J
  have e1 : mul4 140 (ful X) (ful Z) p q r s = ∑ u ∈ range 28, ∑ v ∈ range 28, G u v fun L M K J => ∑ m ∈ range (2 * lr u + 1), ∑ n ∈ range (2 * lr v + 1), cg L M (lr u * lr u + m) (lr v * lr v + n) * cg K J (lr u * lr u + m) (lr v * lr v + n) := by
    have S := h.sum h.n1; rw [h.v2] at S
    --> S : ∀ (F : ℕ → ℕ → ℝ), ∑ p ∈ range 140, F (vI p) (vA p) = ∑ i ∈ range 28, ∑ m ∈ range (2 * lr i + 1), F i (lr i * lr i + m)
    have : mul4 140 (ful X) (ful Z) p q r s = ∑ t ∈ range 140, ∑ u ∈ range 140, G (vI t) (vI u) fun L M K J => cg L M (vA t) (vA u) * cg K J (vA t) (vA u) := by
      simp only [mul4, S2, ful, tA_eq, G]; sc; sc; rw [sum_mul]; sc; rw [mul_sum (range (2 * _ + 1)), sum_mul]; /-> x✝⁴ : x✝⁵ ∈ range 140;  x✝² : x✝³ ∈ range 140;  x✝ : x✝¹ ∈ range 13  ⊢ (long) -/ rs
    rw [this, S fun i a => ∑ u ∈ range 140, G i (vI u) fun L M K J => cg L M a (vA u) * cg K J a (vA u)]
    --> ⊢ (∑ i ∈ range 28, ∑ m ∈ range (2 * lr i + 1), ∑ u ∈ range 140, G i (vI u) fun L M K J => cg L M (lr i * lr i + m) (vA u) * cg K J (lr i * lr i + m) (vA u)) = …
    refine sumc fun u _ => ?_
    --> u : ℕ;  x✝ : u < 28
    --> ⊢ (∑ m ∈ range (2 * lr u + 1), ∑ u_1 ∈ range 140, G u (vI u_1) fun L M K J => cg L M (lr u * lr u + m) (vA u_1) * cg K J (lr u * lr u + m) (vA u_1)) = …
    rw [sum_comm, S fun j b => ∑ m ∈ range (2 * lr u + 1), G u j fun L M K J => cg L M (lr u * lr u + m) b * cg K J (lr u * lr u + m) b]
    --> ⊢ (∑ i ∈ range 28, ∑ m ∈ range (2 * lr i + 1), ∑ m_1 ∈ range (2 * lr u + 1), G u i fun L M K J => cg L M (lr u * lr u + m_1) (lr i * lr i + m) * cg K J (lr u * lr u + m_1) (lr i * lr i + m)) = …
    sc; rw [sum_comm]; simp only [G, mul_sum]
    --> x✝ : x✝¹ ∈ range 28  ⊢ (long)
    iterate 3 (rw [← sw2]; sc)
    --> x✝⁶ : x✝⁷ ∈ range 28;  x✝⁴ : x✝⁵ ∈ range 13;  x✝² : x✝³ ∈ range (2 * x✝⁵ + 1);  x✝ : x✝¹ ∈ range 13
    --> ⊢ (long)
    rw [← sw2]
  have e2 : ful (mm X Z) p q r s = ∑ u ∈ range 28, ∑ v ∈ range 28, G u v fun L M K J => if tri L (lr u) (lr v) = 0 then 0 else kd L K * kd M J := by
    simp only [ful, mm, sum_mul, G]; rw [sw2]; sc; sc; refine sumc fun L l => ?_
    --> x✝² : x✝³ ∈ range 28;  x✝ : x✝¹ ∈ range 28;  L : ℕ;  l : L < 13
    --> ⊢ (if tri L (lr x✝³) (lr x✝¹) = 0 then 0 else X L (vI p) (vI q) x✝³ x✝¹ * Z L x✝³ x✝¹ (vI r) (vI s)) * tA L (vA p) (vA q) (vA r) (vA s) = ∑ x ∈ range (2 * L + 1), ∑ x_1 ∈ range 13, ∑ x_2 ∈ range (2 * x_1 + 1), X L (vI p) (vI q) x✝³ x✝¹ * cg L x (vA p) (vA q) * (Z x_1 x✝³ x✝¹ (vI r) (vI s) * cg x_1 x_2 (vA r) (vA s)) * if tri L (lr x✝³) (lr x✝¹) = 0 then 0 else kd L x_1 * kd x x_2
    rw [tA_eq, mul_sum]; refine sumc fun M m => ?_
    --> M : ℕ;  m : M < 2 * L + 1
    --> ⊢ … * (cg L M (vA p) (vA q) * cg L M (vA r) (vA s)) = ∑ x ∈ range 13, ∑ x_1 ∈ range (2 * x + 1), X L (vI p) (vI q) x✝³ x✝¹ * cg L M (vA p) (vA q) * (Z x x✝³ x✝¹ (vI r) (vI s) * cg x x_1 (vA r) (vA s)) * if tri L (lr x✝³) (lr x✝¹) = 0 then 0 else kd L x * kd M x_1
    split_ifs; /-> h✝ : tri L (lr x✝³) (lr x✝¹) = 0  ⊢ 0 * … = ∑ x ∈ range 13, ∑ x_1 ∈ range (2 * x + 1), … * 0 -/ simp
    --> h✝ : ¬tri L (lr x✝³) (lr x✝¹) = 0
    --> ⊢ … * … = ∑ x ∈ range 13, ∑ x_1 ∈ range (2 * x + 1), … * (kd L x * kd M x_1)
    rw [sum_eq_single_of_mem L (mem_range.2 l) fun K _ n => by simp [kd, n.symm], sum_eq_single_of_mem M (mem_range.2 m) fun K _ n => by simp [kd, n.symm]]; simp [kd]; /-> ⊢ … = … * (Z L x✝³ x✝¹ (vI r) (vI s) * cg L M (vA r) (vA s)) -/ ring
  rw [e1, e2]; simp only [G, ← sum_sub_distrib, ← mul_sub]
  exact (bs fun u hu => bs fun v hv => bL fun L l M m => bL fun K k J j => bm (bm (bm (x L l _ (h.a p a).1 _ (h.a q b).1 u hu v hv) (cgb h F l m a b)) (bm (z K k u hu v hv _ (h.a r c).1 _ (h.a s d).1) (cgb h F k j c d))) (F.2.2.1 L l M m K k J j _ (h.l u hu) _ (h.l v hv))).trans (by norm_num [tiny])
lemma W_nr : Nr (Wf 140 (ful tM)) (ful fun L i j k l => 2 * tM L i j k l - tMRM L i j k l) 1e-18 := by
  have B := F.2.2.2.1
  --> B : ∀ L < 13, ∀ i < 28, ∀ j < 28, ∀ k < 28, ∀ l < 28, |tR0 L i j k l| ≤ 10000 ∧ |tR L i j k l| ≤ 10000 ∧ |tM L i j k l| ≤ 10000 ∧ |tRM L i j k l| ≤ 10000
  have b0 : Bd tR0 10000 := fun L a i b j c k d l e => (B L a i b j c k d l e).1
  have b1 : Bd tR 10000 := fun L a i b j c k d l e => (B L a i b j c k d l e).2.1
  have b2 : Bd tM 10000 := fun L a i b j c k d l e => (B L a i b j c k d l e).2.2.1
  have b3 : Bd tRM 10000 := fun L a i b j c k d l e => (B L a i b j c k d l e).2.2.2
  have b4 : Bd (fun L i j k l => tM L k l i j) 10000 := fun L a i b j c k d l e => b2 L a k d l e i b j c
  have n1 : Nr Rf (ful tR) _ := (Rf_eq h).tr (rcp_nr h F (by omega) b0)
  --> n1 : Nr Rf (ful tR) (0 + ↑13 * (10000 * tiny))
  have n2 : Nr (mul4 140 Rf (ful tM)) (mul4 140 (ful tR) (ful tM)) 1e-38 := fun p a q b r c s d => by
    --> p : ℕ;  a : p < 140;  q : ℕ;  b : q < 140;  r : ℕ;  c : r < 140;  s : ℕ;  d : s < 140
    --> ⊢ |mul4 140 Rf (ful tM) p q r s - mul4 140 (ful tR) (ful tM) p q r s| ≤ 1e-38
    simp only [mul4, S2, ← sum_sub_distrib, ← sub_mul]
    --> ⊢ |∑ x ∈ range 140, ∑ x_1 ∈ range 140, (Rf p q x x_1 - ful tR p q x x_1) * ful tM x x_1 r s| ≤ 1e-38
    exact (bs fun t x => bs fun u y => bm (n1 p a q b t x u y) (ful_b h F b2 x y c d)).trans (by norm_num [tiny])
  have n3 := (n2.tr (mm_nr h F b1 b2)).tr (ful_mask h (Z := tRM) fun L i j k l e => by rw [tRM, if_neg e]; /-> L i j k l : ℕ;  e : okk L i j k l ≠ 0  ⊢ mm tR tM L i j k l = ∑ u ∈ range 28, ∑ v ∈ range 28, if tri L (lr u) (lr v) = 0 then 0 else tR L i j u v * tM L u v k l -/ rfl)
  --> n3 : Nr (mul4 140 Rf (ful tM)) (ful tRM) (1e-38 + 1e-41 + 0)
  have n4 : Nr (mul4 140 (fun p q r s => ful tM r s p q) (mul4 140 Rf (ful tM))) (mul4 140 (ful fun L i j k l => tM L k l i j) (ful tRM)) 1e-20 := fun p a q b r c s d => by
    --> p : ℕ;  a : p < 140;  q : ℕ;  b : q < 140;  r : ℕ;  c : r < 140;  s : ℕ;  d : s < 140
    --> ⊢ |mul4 140 (fun p q r s => ful tM r s p q) (mul4 140 Rf (ful tM)) p q r s - mul4 140 (ful fun L i j k l => tM L k l i j) (ful tRM) p q r s| ≤ 1e-20
    rw [show (fun p q r s => ful tM r s p q) = ful fun L i j k l => tM L k l i j by ext; simp only [ful, tA_eq]; rs, mul4, mul4]
    --> ⊢ |(S2 140 fun t u => ful (fun L i j k l => tM L k l i j) p q t u * mul4 140 Rf (ful tM) t u r s) - S2 140 fun t u => ful (fun L i j k l => tM L k l i j) p q t u * ful tRM t u r s| ≤ 1e-20
    simp only [S2, ← sum_sub_distrib, ← mul_sub]
    --> ⊢ |∑ x ∈ range 140, ∑ x_1 ∈ range 140, ful (fun L i j k l => tM L k l i j) p q x x_1 * (mul4 140 Rf (ful tM) x x_1 r s - ful tRM x x_1 r s)| ≤ 1e-20
    exact (bs fun t x => bs fun u y => bm (ful_b h F b4 a b x y) (n3 t x u y r c s d)).trans (by norm_num)
  have n5 := (n4.tr (mm_nr h F b4 b3)).tr (ful_mask h (Z := tMRM) fun L i j k l e => by rw [tMRM, if_neg e]; /-> L i j k l : ℕ;  e : okk L i j k l ≠ 0  ⊢ mm (fun L i j k l => tM L k l i j) tRM L i j k l = ∑ u ∈ range 28, ∑ v ∈ range 28, if tri L (lr u) (lr v) = 0 then 0 else tM L u v i j * tRM L u v k l -/ rfl)
  --> n5 : Nr (mul4 140 (fun p q r s => ful tM r s p q) (mul4 140 Rf (ful tM))) (ful tMRM) (1e-20 + 1e-41 + 0)
  intro p a q b r c s d
  --> p : ℕ;  a : p < 140;  q : ℕ;  b : q < 140;  r : ℕ;  c : r < 140;  s : ℕ;  d : s < 140
  --> ⊢ |Wf 140 (ful tM) p q r s - ful (fun L i j k l => 2 * tM L i j k l - tMRM L i j k l) p q r s| ≤ 1e-18
  rw [Wf, show ful (fun L i j k l => 2 * tM L i j k l - tMRM L i j k l) p q r s = 2 * ful tM p q r s - ful tMRM p q r s by simp only [ful]; rs, sub_sub_sub_cancel_left, abs_sub_comm]
  --> ⊢ |mul4 140 (fun p q r s => ful tM r s p q) (mul4 140 Rf (ful tM)) p q r s - ful tMRM p q r s| ≤ 1e-18
  exact (n5 p a q b r c s d).trans (by norm_num)
lemma two_bound {c γ D} (hc : c < NG) (R : RD 140 γ D) : S2 140 (fun p q => uop c p q * γ p q) - ucon c ≤ pr D (Wf 140 (ful tM)) / 2 := by
  obtain ⟨y, la, P1, P2⟩ := F.2.2.2.2.2.1 c hc
  --> y : ∀ e < 2, ∀ L < 13, ∀ x < NP, ∀ y < NP, |ytab c e L x y| ≤ 1000000
  --> la : ∀ i < 28, ∀ j < 28, |ladata c i j| ≤ 1000000
  --> P1 : psd 140 fun p r => ladata c (vI p) (vI r) * kd (vA p) (vA r)
  --> P2 : ∀ L < 13, psd 784 fun x y => tS c L (x / 28) (x % 28) (y / 28) (y % 28)
  have Yb (e) (he : e < 2) : Bd (tY c e) 1000000 := fun L a i b j c k d l f => y e he L a _ (F.2.2.2.2.1 L a i b j c) _ (F.2.2.2.2.1 L a k d l f)
  have Cb (t) : Bd (tC c t) 2000000 := fun L a i b j c k d l e => by
    --> hc : c✝ < NG;  y : ∀ e < 2, ∀ L < 13, ∀ x < NP, ∀ y < NP, |ytab c✝ e L x y| ≤ 1000000
    --> la : ∀ i < 28, ∀ j < 28, |ladata c✝ i j| ≤ 1000000
    --> P1 : psd 140 fun p r => ladata c✝ (vI p) (vI r) * kd (vA p) (vA r)
    --> P2 : ∀ L < 13, psd 784 fun x y => tS c✝ L (x / 28) (x % 28) (y / 28) (y % 28)
    --> Yb : ∀ e < 2, Bd (tY c✝ e) 1000000;  t L : ℕ;  a : L < 13;  i : ℕ;  b : i < 28;  j : ℕ;  c : j < 28
    --> k : ℕ;  d : k < 28;  l : ℕ;  e : l < 28  ⊢ |tC c✝ t L i j k l| ≤ 2000000
    have y0 := Yb 0 (by omega) L a; have y1 := Yb 1 (by omega) L a
    --> y0 : ∀ i < 28, ∀ j < 28, ∀ k < 28, ∀ l < 28, |tY c✝ 0 L i j k l| ≤ 1000000
    --> y1 : ∀ i < 28, ∀ j < 28, ∀ k < 28, ∀ l < 28, |tY c✝ 1 L i j k l| ≤ 1000000
    have k1 (i j) : |kd i j| ≤ 1 := by unfold kd; /-> ⊢ |if i = j then 1 else 0| ≤ 1 -/ split_ifs <;> simp
    unfold tC; split_ifs
    --> h✝ : t = 0  ⊢ |tY c✝ 1 L i k l j - tY c✝ 0 L i k l j| ≤ 2000000
    · exact (abs_sub _ _).trans (by linarith [y0 i b k d l e j c, y1 i b k d l e j c])
    --> h✝¹ : ¬t = 0;  h✝ : t = 1  ⊢ |tY c✝ 1 L j l k i - tY c✝ 0 L j l k i| ≤ 2000000
    · exact (abs_sub _ _).trans (by linarith [y0 j c l e k d i b, y1 j c l e k d i b])
    --> h✝² : ¬t = 0;  h✝¹ : ¬t = 1;  h✝ : t = 2  ⊢ |2 * tY c✝ 1 L i l k j| ≤ 2000000
    · exact (bm le_rfl (y1 i b l e k d j c)).trans (by norm_num)
    --> h✝³ : ¬t = 0;  h✝² : ¬t = 1;  h✝¹ : ¬t = 2;  h✝ : t = 3  ⊢ |2 * tY c✝ 1 L j k l i| ≤ 2000000
    · exact (bm le_rfl (y1 j c k d l e i b)).trans (by norm_num)
    --> h✝³ : ¬t = 0;  h✝² : ¬t = 1;  h✝¹ : ¬t = 2;  h✝ : ¬t = 3
    --> ⊢ |ladata c✝ i k * kd j l + ladata c✝ j l * kd i k| ≤ 2000000
    · exact (abs_add_le _ _).trans (by linarith [bm (la i b k d) (k1 j l), bm (la j c l e) (k1 i k)])
  have a1 := (abs_le.1 ((W_nr h F).pr R le_rfl)).1
  --> a1 : -1e-8 ≤ pr D (Wf 140 (ful tM)) - pr D (ful fun L i j k l => 2 * tM L i j k l - tMRM L i j k l)
  have a2 (t) (ht : t < 6) := (abs_le.1 ((rcp_nr h F ht (Cb t)).pr R (by norm_num [tiny]))).1
  --> a2 : ∀ t < 6, -1e-8 ≤ pr D (fuT t (tC c t)) - pr D (ful (rcp t (tC c t)))
  have a3 : 0 ≤ pr D (ful (tS c)) := by
    simp only [pr, ful, tA_eq, mul_sum, sum_mul, S4sum]
    --> ⊢ 0 ≤ ∑ x ∈ range 13, ∑ i ∈ range (2 * x + 1), S4 140 fun p q r s => tS c x (vI p) (vI q) (vI r) (vI s) * (cg x i (vA p) (vA q) * cg x i (vA r) (vA s)) * D p q r s
    refine sum_nonneg fun L _ => sum_nonneg fun M _ => (R.P _ _ (P2 L (by rg)) (fun p q => vI p * 28 + vI q) (fun p q => cg L M (vA p) (vA q)) fun p a q b => by have := (h.a p a).1; have := (h.a q b).1; omega).trans_eq (S4c fun p a q b r c s d => ?_)
    --> hc : c✝ < NG;  y : ∀ e < 2, ∀ L < 13, ∀ x < NP, ∀ y < NP, |ytab c✝ e L x y| ≤ 1000000
    --> la : ∀ i < 28, ∀ j < 28, |ladata c✝ i j| ≤ 1000000
    --> P1 : psd 140 fun p r => ladata c✝ (vI p) (vI r) * kd (vA p) (vA r)
    --> P2 : ∀ L < 13, psd 784 fun x y => tS c✝ L (x / 28) (x % 28) (y / 28) (y % 28)
    --> Yb : ∀ e < 2, Bd (tY c✝ e) 1000000;  Cb : ∀ (t : ℕ), Bd (tC c✝ t) 2000000
    --> a2 : ∀ t < 6, -1e-8 ≤ pr D (fuT t (tC c✝ t)) - pr D (ful (rcp t (tC c✝ t)));  L : ℕ
    --> x✝¹ : L ∈ range 13;  M : ℕ;  x✝ : M ∈ range (2 * L + 1);  p : ℕ;  a : p < 140;  q : ℕ;  b : q < 140
    --> r : ℕ;  c : r < 140;  s : ℕ;  d : s < 140
    --> ⊢ tS c✝ L ((vI p * 28 + vI q) / 28) ((vI p * 28 + vI q) % 28) ((vI r * 28 + vI s) / 28) ((vI r * 28 + vI s) % 28) * (cg L M (vA p) (vA q) * cg L M (vA r) (vA s)) * D p q r s = tS c✝ L (vI p) (vI q) (vI r) (vI s) * (cg L M (vA p) (vA q) * cg L M (vA r) (vA s)) * D p q r s
    have := (h.a q b).1; have := (h.a s d).1
    --> this✝ : vI q < 28;  this : vI s < 28
    congr 3 <;> omega
  have a4 := (abs_le.1 ((ful_mask h (X := tS c) (Z := fun L i j k l => 2 * tM L i j k l - tMRM L i j k l + ∑ t ∈ range 5, rcp t (tC c t) L i j k l) fun L i j k l e => by
    --> L i j k l : ℕ;  e : okk L i j k l ≠ 0
    --> ⊢ tS c L i j k l = 2 * tM L i j k l - tMRM L i j k l + ∑ t ∈ range 5, rcp t (tC c t) L i j k l
    rw [tS, if_neg e]; congr 1; sc; unfold rcp; sc; split_ifs with z <;> simp [z]).pr R (by norm_num))).2
  --> a4 : pr D (ful (tS c)) - pr D (ful fun L i j k l => 2 * tM L i j k l - tMRM L i j k l + ∑ t ∈ range 5, rcp t (tC c t) L i j k l) ≤ 1e-8
  have ad (X Z : ℕ → T4) : pr D (ful fun L i j k l => X L i j k l + Z L i j k l) = pr D (ful X) + pr D (ful Z) := by simp only [pr, ful, add_mul, sum_add_distrib, S4add]
  simp only [sum_range_succ, range_zero, sum_empty, zero_add, ad] at a4
  --> a4 : pr D (ful (tS c)) - (pr D (ful fun L i j k l => 2 * tM L i j k l - tMRM L i j k l) + (pr D (ful (rcp 0 (tC c 0))) + pr D (ful (rcp 1 (tC c 1))) + pr D (ful (rcp 2 (tC c 2))) + pr D (ful (rcp 3 (tC c 3))) + pr D (ful (rcp 4 (tC c 4))))) ≤ 1e-8
  have Ye (e) (E : T4) : S4 140 (fun p q r s => ful (tY c e) p q r s * E p q r s) = ∑ L ∈ range 13, ∑ M ∈ range (2 * L + 1), ∑ t ∈ range NK, S4 140 fun p q r s => (fdata c e L (ppos L (vI p) (vI q)) t * cg L M (vA p) (vA q)) * (fdata c e L (ppos L (vI r) (vI s)) t * cg L M (vA r) (vA s)) * E p q r s := by
    simp only [← S4sum]; refine S4e fun p q r s => ?_
    --> p q r s : ℕ
    --> ⊢ ful (tY c e) p q r s * E p q r s = ∑ i ∈ range 13, ∑ i_1 ∈ range (2 * i + 1), ∑ i_2 ∈ range NK, fdata c e i (ppos i (vI p) (vI q)) i_2 * cg i i_1 (vA p) (vA q) * (fdata c e i (ppos i (vI r) (vI s)) i_2 * cg i i_1 (vA r) (vA s)) * E p q r s
    simp only [ful, tA_eq, tY, ytab_eq, mul_sum]; /-> ⊢ (∑ x ∈ range 13, ∑ i ∈ range (2 * x + 1), (∑ t ∈ range NK, fdata c e x (ppos x (vI p) (vI q)) t * fdata c e x (ppos x (vI r) (vI s)) t) * (cg x i (vA p) (vA q) * cg x i (vA r) (vA s))) * E p q r s = … -/ rs
  have g0 := (suml (n := 13) fun L _ => suml (n := 2 * L + 1) fun M _ => suml (n := NK) fun t _ => R.G0 (fun p q => fdata c 0 L (ppos L (vI p) (vI q)) t * cg L M (vA p) (vA q)) (shdata c L M t)).trans_eq (Ye 0 _).symm
  --> g0 : ∑ i ∈ range 13, ∑ i_1 ∈ range (2 * i + 1), ∑ i_2 ∈ range NK, ((2 * shdata c i i_1 i_2 * S2 140 fun p q => fdata c 0 i (ppos i (vI p) (vI q)) i_2 * cg i i_1 (vA p) (vA q) * γ p q) - shdata c i i_1 i_2 ^ 2) ≤ S4 140 fun p q r s => ful (tY c 0) p q r s * (dl q s * γ p r + D p s q r)
  have g1 := (sum_nonneg (s := range 13) fun L _ => sum_nonneg (s := range (2 * L + 1)) fun M _ => sum_nonneg (s := range NK) fun t _ => R.G1 (fun p q => fdata c 1 L (ppos L (vI p) (vI q)) t * cg L M (vA p) (vA q))).trans_eq (Ye 1 _).symm
  --> g1 : 0 ≤ S4 140 fun p q r s => ful (tY c 1) p q r s * (3 * (dl q s * γ p r) - 2 * D p s r q - D p s q r)
  have g2 := R.C _ P1
  --> g2 : 0 ≤ S2 140 fun p r => ladata c (vI p) (vI r) * kd (vA p) (vA r) * (8 * γ p r - ∑ q ∈ range 140, D p q r q)
  have u (e p r) : ∑ q ∈ range 140, ful (tY c e) p q r q = uY c e p r := rfl
  simp only [mul_add, mul_sub, mul_left_comm (ful _ _ _ _ _) (3:ℝ), mul_left_comm (ful _ _ _ _ _) (2:ℝ), S4add, S4sub, S4mul, S4dl, u, sum_sub_distrib] at g0 g1
  --> g0 : (∑ x ∈ range 13, ∑ x_1 ∈ range (2 * x + 1), ∑ x_2 ∈ range NK, 2 * shdata c x x_1 x_2 * S2 140 fun p q => fdata c 0 x (ppos x (vI p) (vI q)) x_2 * cg x x_1 (vA p) (vA q) * γ p q) - ∑ x ∈ range 13, ∑ x_1 ∈ range (2 * x + 1), ∑ x_2 ∈ range NK, shdata c x x_1 x_2 ^ 2 ≤ (S2 140 fun p r => uY c 0 p r * γ p r) + S4 140 fun p q r s => ful (tY c 0) p q r s * D p s q r
  --> g1 : 0 ≤ ((3 * S2 140 fun p r => uY c 1 p r * γ p r) - 2 * S4 140 fun p q r s => ful (tY c 1) p q r s * D p s r q) - S4 140 fun p q r s => ful (tY c 1) p q r s * D p s q r
  have sy (A : T4) : pr D A = pr D fun p q r s => A q p s r := (Ssw _).trans (S4e fun _ _ _ _ => by rw [R.sy])
  have t0 : pr D (fuT 0 (tC c 0)) = S4 140 (fun p q r s => ful (tY c 1) p q r s * D p s q r) - S4 140 (fun p q r s => ful (tY c 0) p q r s * D p s q r) := by
    rw [← S4sub, pr, S23, S34]; /-> ⊢ (S4 140 fun p q r s => fuT 0 (tC c 0) p s q r * D p s q r) = S4 140 fun p q r s => ful (tY c 1) p q r s * D p s q r - ful (tY c 0) p q r s * D p s q r -/ exact S4e fun _ _ _ _ => by simp only [fuT, ful, tC, tT, if_true]; rs
  have t2 : pr D (fuT 2 (tC c 2)) = 2 * S4 140 (fun p q r s => ful (tY c 1) p q r s * D p s r q) := by
    rw [← S4mul, pr, S23, S34, S23]; /-> ⊢ (S4 140 fun p q r s => fuT 2 (tC c 2) p s r q * D p s r q) = S4 140 fun p q r s => 2 * (ful (tY c 1) p q r s * D p s r q) -/ exact S4e fun _ _ _ _ => by simp only [fuT, ful, tC, tT, Nat.reduceEqDiff, if_true, if_false]; /-> ⊢ (∑ x ∈ range 13, 2 * tY c 1 x (vI x✝³) (vI x✝²) (vI x✝¹) (vI x✝) * tA x (vA x✝³) (vA x✝²) (vA x✝¹) (vA x✝)) * D x✝³ x✝ x✝¹ x✝² = 2 * ((∑ L ∈ range 13, tY c 1 L (vI x✝³) (vI x✝²) (vI x✝¹) (vI x✝) * tA L (vA x✝³) (vA x✝²) (vA x✝¹) (vA x✝)) * D x✝³ x✝ x✝¹ x✝²) -/ rs
  have t1 : pr D (fuT 1 (tC c 1)) = pr D (fuT 0 (tC c 0)) := (sy _).trans (congrArg _ (by ext p q r s; unfold fuT; sc; rw [tC, tC, tT, tT]; /-> p q r s : ℕ;  x✝ : x✝¹ ∈ range 13  ⊢ (long) -/ simp only [Nat.reduceEqDiff, if_true, if_false, one_ne_zero]))
  have t3 : pr D (fuT 3 (tC c 3)) = pr D (fuT 2 (tC c 2)) := (sy _).trans (congrArg _ (by ext p q r s; unfold fuT; sc; rw [tC, tC, tT, tT]; simp only [Nat.reduceEqDiff, if_true, if_false, one_ne_zero]))
  have t4 : pr D (fuT 4 (tC c 4)) = 2 * S4 140 fun p q r s => D p q r s * (dl q s * (ladata c (vI p) (vI r) * kd (vA p) (vA r))) := by
    have k (p) (a : p < 140) (q) (b : q < 140) : dl p q = kd (vI p) (vI q) * kd (vA p) (vA q) := by
      have := (h.a p a).2.2 q b; clear * - this; unfold dl kd; /-> this : p = q ∨ vI p ≠ vI q ∨ vA p ≠ vA q  ⊢ (if p = q then 1 else 0) = (if vI p = vI q then 1 else 0) * if vA p = vA q then 1 else 0 -/ grind
    rw [two_mul]; nth_rw 2 [Ssw]; rw [← S4add]
    --> ⊢ pr D (fuT 4 (tC c 4)) = S4 140 fun p q r s => … + D q p s r * (dl p r * (ladata c (vI q) (vI s) * kd (vA q) (vA s)))
    refine S4c fun p a q b r c s d => ?_
    --> hc : c✝ < NG;  y : ∀ e < 2, ∀ L < 13, ∀ x < NP, ∀ y < NP, |ytab c✝ e L x y| ≤ 1000000
    --> la : ∀ i < 28, ∀ j < 28, |ladata c✝ i j| ≤ 1000000
    --> P1 : psd 140 fun p r => ladata c✝ (vI p) (vI r) * kd (vA p) (vA r)
    --> P2 : ∀ L < 13, psd 784 fun x y => tS c✝ L (x / 28) (x % 28) (y / 28) (y % 28)
    --> Yb : ∀ e < 2, Bd (tY c✝ e) 1000000;  Cb : ∀ (t : ℕ), Bd (tC c✝ t) 2000000
    --> a2 : ∀ t < 6, -1e-8 ≤ pr D (fuT t (tC c✝ t)) - pr D (ful (rcp t (tC c✝ t)))
    --> a3 : 0 ≤ pr D (ful (tS c✝))
    --> a4 : pr D (ful (tS c✝)) - (… + (pr D (ful (rcp 0 (tC c✝ 0))) + pr D (ful (rcp 1 (tC c✝ 1))) + pr D (ful (rcp 2 (tC c✝ 2))) + pr D (ful (rcp 3 (tC c✝ 3))) + pr D (ful (rcp 4 (tC c✝ 4))))) ≤ 1e-8
    --> Ye : ∀ (e : ℕ) (E : ℕ → ℕ → ℕ → ℕ → ℝ), (S4 140 fun p q r s => ful (tY c✝ e) p q r s * E p q r s) = ∑ L ∈ range 13, ∑ M ∈ range (2 * L + 1), ∑ t ∈ range NK, S4 140 fun p q r s => fdata c✝ e L (ppos L (vI p) (vI q)) t * cg L M (vA p) (vA q) * (fdata c✝ e L (ppos L (vI r) (vI s)) t * cg L M (vA r) (vA s)) * E p q r s
    --> g2 : 0 ≤ S2 140 fun p r => ladata c✝ (vI p) (vI r) * kd (vA p) (vA r) * (8 * γ p r - ∑ q ∈ range 140, D p q r q)
    --> u : ∀ (e p r : ℕ), ∑ q ∈ range 140, ful (tY c✝ e) p q r q = uY c✝ e p r
    --> g0 : (∑ x ∈ range 13, ∑ x_1 ∈ range (2 * x + 1), ∑ x_2 ∈ range NK, 2 * shdata c✝ x x_1 x_2 * S2 140 fun p q => fdata c✝ 0 x (ppos x (vI p) (vI q)) x_2 * cg x x_1 (vA p) (vA q) * γ p q) - ∑ x ∈ range 13, ∑ x_1 ∈ range (2 * x + 1), ∑ x_2 ∈ range NK, shdata c✝ x x_1 x_2 ^ 2 ≤ (S2 140 fun p r => uY c✝ 0 p r * γ p r) + S4 140 fun p q r s => ful (tY c✝ 0) p q r s * D p s q r
    --> g1 : 0 ≤ ((3 * S2 140 fun p r => uY c✝ 1 p r * γ p r) - 2 * S4 140 fun p q r s => ful (tY c✝ 1) p q r s * D p s r q) - S4 140 fun p q r s => ful (tY c✝ 1) p q r s * D p s q r
    --> t0 : pr D (fuT 0 (tC c✝ 0)) = (S4 140 fun p q r s => ful (tY c✝ 1) p q r s * D p s q r) - S4 140 fun p q r s => ful (tY c✝ 0) p q r s * D p s q r
    --> t2 : pr D (fuT 2 (tC c✝ 2)) = 2 * S4 140 fun p q r s => ful (tY c✝ 1) p q r s * D p s r q
    --> t1 : pr D (fuT 1 (tC c✝ 1)) = pr D (fuT 0 (tC c✝ 0))
    --> t3 : pr D (fuT 3 (tC c✝ 3)) = pr D (fuT 2 (tC c✝ 2));  p : ℕ;  a : p < 140;  q : ℕ;  b : q < 140
    --> r : ℕ;  c : r < 140;  s : ℕ;  d : s < 140
    --> ⊢ fuT 4 (tC c✝ 4) p q r s * D p q r s = D p q r s * (dl q s * (ladata c✝ (vI p) (vI r) * kd (vA p) (vA r))) + D q p s r * (dl p r * (ladata c✝ (vI q) (vI s) * kd (vA q) (vA s)))
    rw [fuT, sum_eq_single_of_mem 0 (by simp) fun K _ n => by simp [tT, kd, n], R.sy p q r s, k p a r c, k q b s d]
    --> ⊢ tC c✝ 4 0 (vI p) (vI q) (vI r) (vI s) * tT 4 0 (vA p) (vA q) (vA r) (vA s) * D p q r s = D p q r s * (kd (vI q) (vI s) * kd (vA q) (vA s) * …) + D p q r s * (kd (vI p) (vI r) * kd (vA p) (vA r) * …)
    simp [tC, tT, show kd 0 0 = 1 by simp [kd]]; /-> ⊢ (ladata c✝ (vI p) (vI r) * kd (vI q) (vI s) + ladata c✝ (vI q) (vI s) * kd (vI p) (vI r)) * (kd (vA p) (vA r) * kd (vA q) (vA s)) * D p q r s = … -/ ring
  rw [S4dl] at t4
  --> t4 : pr D (fuT 4 (tC c 4)) = 2 * S2 140 fun p r => (∑ q ∈ range 140, D p q r q) * …
  have fin : S2 140 (fun p q => uop c p q * γ p q) = (∑ L ∈ range 13, ∑ M ∈ range (2 * L + 1), ∑ t ∈ range NK, 2 * shdata c L M t * S2 140 fun p q => fdata c 0 L (ppos L (vI p) (vI q)) t * cg L M (vA p) (vA q) * γ p q) - S2 140 (fun p r => uY c 0 p r * γ p r) - 3 * S2 140 (fun p r => uY c 1 p r * γ p r) - S2 140 (fun p r => ladata c (vI p) (vI r) * kd (vA p) (vA r) * (8 * γ p r - ∑ q ∈ range 140, D p q r q)) - S2 140 fun p r => (∑ q ∈ range 140, D p q r q) * (ladata c (vI p) (vI r) * kd (vA p) (vA r)) := by
    rw [show (∑ L ∈ range 13, ∑ M ∈ range (2 * L + 1), ∑ t ∈ range NK, _ : ℝ) = S2 140 fun p q => 2 * (∑ L ∈ range 13, ∑ M ∈ range (2 * L + 1), shf c L M (vI p) (vI q) * cg L M (vA p) (vA q)) * γ p q from ?_]
    --> ⊢ … = ((((S2 140 fun p q => (2 * ∑ L ∈ range 13, ∑ M ∈ range (2 * L + 1), shf c L M (vI p) (vI q) * cg L M (vA p) (vA q)) * γ p q) - …) - …) - …) - …
    · simp only [S2, mul_sum _ _ (3:ℝ), ← sum_sub_distrib]; sc; sc; rw [uop]; /-> x✝² : x✝³ ∈ range 140;  x✝ : x✝¹ ∈ range 140  ⊢ (long) -/ ring
    --> ⊢ … = S2 140 fun p q => (2 * ∑ L ∈ range 13, ∑ M ∈ range (2 * L + 1), shf c L M (vI p) (vI q) * cg L M (vA p) (vA q)) * γ p q
    symm; simp only [S2, shf, mul_sum, sum_mul]
    --> ⊢ ∑ x ∈ range 140, ∑ x_1 ∈ range 140, ∑ x_2 ∈ range 13, ∑ x_3 ∈ range (2 * x_2 + 1), ∑ i ∈ range NK, 2 * (shdata c x_2 x_3 i * fdata c 0 x_2 (ppos x_2 (vI x) (vI x_1)) i * cg x_2 x_3 (vA x) (vA x_1)) * γ x x_1 = ∑ x ∈ range 13, ∑ x_1 ∈ range (2 * x + 1), ∑ x_2 ∈ range NK, ∑ x_3 ∈ range 140, ∑ i ∈ range 140, 2 * shdata c x x_1 x_2 * (fdata c 0 x (ppos x (vI x_3) (vI i)) x_2 * cg x x_1 (vA x_3) (vA i) * γ x_3 i)
    iterate 3 (rw [← sw2]; sc)
    --> x✝⁴ : x✝⁵ ∈ range 13;  x✝² : x✝³ ∈ range (2 * x✝⁵ + 1);  x✝ : x✝¹ ∈ range NK
    --> ⊢ ∑ j ∈ range 140, ∑ l ∈ range 140, 2 * (shdata c x✝⁵ x✝³ x✝¹ * fdata c 0 x✝⁵ (ppos x✝⁵ (vI j) (vI l)) x✝¹ * cg x✝⁵ x✝³ (vA j) (vA l)) * γ j l = ∑ x ∈ range 140, ∑ i ∈ range 140, 2 * shdata c x✝⁵ x✝³ x✝¹ * (fdata c 0 x✝⁵ (ppos x✝⁵ (vI x) (vI i)) x✝¹ * cg x✝⁵ x✝³ (vA x) (vA i) * γ x i)
    sc; sc; /-> x✝⁸ : x✝⁹ ∈ range 13;  x✝⁶ : x✝⁷ ∈ range (2 * x✝⁹ + 1);  x✝⁴ : x✝⁵ ∈ range NK;  x✝² : x✝³ ∈ range 140;  x✝ : x✝¹ ∈ range 140  ⊢ 2 * (shdata c x✝⁹ x✝⁷ x✝⁵ * fdata c 0 x✝⁹ (ppos x✝⁹ (vI x✝³) (vI x✝¹)) x✝⁵ * cg x✝⁹ x✝⁷ (vA x✝³) (vA x✝¹)) * γ x✝³ x✝¹ = 2 * shdata c x✝⁹ x✝⁷ x✝⁵ * (fdata c 0 x✝⁹ (ppos x✝⁹ (vI x✝³) (vI x✝¹)) x✝⁵ * cg x✝⁹ x✝⁷ (vA x✝³) (vA x✝¹) * γ x✝³ x✝¹) -/ ring
  rw [ucon]
  --> ⊢ … - (∑ L ∈ range 13, ∑ M ∈ range (2 * L + 1), ∑ t ∈ range NK, shdata c L M t ^ 2 + 1e-6) ≤ pr D (Wf 140 (ful tM)) / 2
  linarith only [fin, t0, t1, t2, t3, t4, g0, g1, g2, a1, a3, a4, a2 0 (by omega), a2 1 (by omega), a2 2 (by omega), a2 3 (by omega), a2 4 (by omega)]
end
end CH
end
end

-- Module Low
def Low.Facts : Prop :=
  ((Numerics.«GN» = Numerics.«NG») ∧ (((0 : ℕ) < Numerics.«NS») ∧ (((Numerics.«spar» Numerics.«NS» (0 : ℕ)) ≤ (1.8 : ℝ)) ∧ (((Numerics.«sK» (Numerics.«sgr» (0 : ℕ))) ≤ (0 : ℝ)) ∧ ((Numerics.«ndist» (0 : ℕ) (6 : ℕ)) < (1 : ℝ)))))) ∧
  (∀ «a» : ℕ, «a» < (100 : ℕ) → (((28 : ℕ) … (the rest restates the numerics in Lean)
section
noncomputable section
namespace CH
open QM Finset Numerics Real
lemma lpow_eq (a d k l) : lam (fun c => (a + d * c) ^ k) l = lpow a d k l := by
  induction k generalizing l with
  --> ⊢ lam (fun c => (a + d * c) ^ 0) l = lpow a d 0 l
  | zero => rw [lpow]; /-> ⊢ lam (fun c => (a + d * c) ^ 0) l = if 0 = 0 then if l = 0 then 4 * π else 0 else a * lpow a d (0 - 1) l + d * ((↑l + 1) / (2 * ↑l + 1) * lpow a d (0 - 1) (l + 1) + ↑l / (2 * ↑l + 1) * lpow a d (0 - 1) (l - 1)) -/ simp [lam1]
  --> ih : ∀ (l : ℕ), lam (fun c => (a + d * c) ^ k) l = lpow a d k l
  --> ⊢ lam (fun c => (a + d * c) ^ (k + 1)) l = lpow a d (k + 1) l
  | succ k ih => rw [lpow]; simp only [pow_succ']; rw [lam_rec (by fun_prop)]; /-> ⊢ a * lam (fun c => (a + d * c) ^ k) l + d * ((↑l + 1) / (2 * ↑l + 1) * lam (fun c => (a + d * c) ^ k) (l + 1) + ↑l / (2 * ↑l + 1) * lam (fun c => (a + d * c) ^ k) (l - 1)) = if k + 1 = 0 then if l = 0 then 4 * π else 0 else a * lpow a d (k + 1 - 1) l + d * ((↑l + 1) / (2 * ↑l + 1) * lpow a d (k + 1 - 1) (l + 1) + ↑l / (2 * ↑l + 1) * lpow a d (k + 1 - 1) (l - 1)) -/ simp [ih]
lemma wall_bd (F : Geo.Facts) (L : Low.Facts) {c} (hc : c < NS) (s0 : 0 < gS (sgr c)) {u : Space → ℝ} (t : Test u) (z : c = 0 ∨ ∀ x, u x ≠ 0 → ‖gS (sgr c) • x + NX 0‖ < spar c 0) :
    quad 100 (wallm c) (fun a => wv u a 1) ≤ ∫ x, (1 - χ x) * (gradSq u x - sK (sgr c) * u x ^ 2) := by
  unfold wallm
  --> ⊢ (quad 100 (fun a b => if c = 0 then 0 else (if a = b then 1 else 0) + ∑ k ∈ range 100, walldata c k a * (2 * kde k b - wtk c k b)) fun a => wv u a 1) ≤ …
  by_cases c0 : c = 0
  --> c0 : c = 0
  · simp only [quad, c0, if_true, mul_zero, zero_mul, sum_const_zero]
    --> ⊢ 0 ≤ ∫ (x : Space), (1 - χ x) * (gradSq u x - sK (sgr 0) * u x ^ 2)
    exact integral_nonneg fun x => mul_nonneg (by unfold χ; split_ifs <;> simp) (sub_nonneg.2 ((mul_nonpos_of_nonpos_of_nonneg L.1.2.2.2.1 (sq_nonneg _)).trans (by unfold gradSq; /-> x : Space  ⊢ 0 ≤ ∑ k, pd (unit k) u x ^ 2 -/ positivity)))
  --> c0 : ¬c = 0
  obtain ⟨a0, b0, ka, kb, e1⟩ := (L.2.2.1 c hc).resolve_left c0
  --> a0 : 0 ≤ spar c 1;  b0 : 0 ≤ spar c 2;  ka : sK (sgr c) ≤ 3 * spar c 1
  --> kb : 3 * spar c 1 * ((spar c 1 + spar c 2 * (sAl c + sDe c) ^ 2) * (2 + (spar c 1 + spar c 2 * (sAl c + sDe c) ^ 2) * (sAl c + sDe c) ^ 2)) ≤ 5 * spar c 2
  --> e1 : 1e-9 ≤ sAl c - sDe c
  have d : 0 < ndist 6 0 := (F.2.1 5 (by omega)).1
  have n1 := dir_n (XS_Y s0 d).1
  --> n1 : ‖dir (XS (gS (sgr c)) 0 6)‖ = 1
  have cu := t.continuous
  --> cu : Continuous u
  set β := fun a => wv u a 1
  --> ⊢ quad 100 … β ≤ …
  have be (a) : SI (fun ω => Y a ω * u ω) = β a := by simp [β, wv]
  obtain ⟨σ, hσ⟩ : ∃ σ : ℕ → ℝ, ∀ a, lin 100 (walldata c a) β = σ a := ⟨_, fun _ => rfl⟩
  refine le_trans ?_ (cres t n1 (δ := sDe c) (by unfold sDe; positivity) a0 b0 ka kb (by norm_num) e1 (fun r ω w l => ?_) (σ := fun ω => ∑ a ∈ range 100, σ a * Y a ω) (by fun_prop))
  swap
  --> r : ℝ;  ω : Space;  w : ‖ω‖ = 1
  --> l : 1 + (sAl c + sDe c * inner ℝ (dir (XS (gS (sgr c)) 0 6)) ω) - 1e-9 ≤ r  ⊢ u (r • ω) = 0
  · by_contra n
    --> n : ¬u (r • ω) = 0  ⊢ False
    have h1 := z.resolve_left c0 _ n
    --> h1 : ‖gS (sgr c) • r • ω + NX 0‖ < spar c 0
    have h2 := real_inner_le_norm (gS (sgr c) • r • ω + NX 0) ω
    --> h2 : inner ℝ (gS (sgr c) • r • ω + NX 0) ω ≤ ‖gS (sgr c) • r • ω + NX 0‖ * ‖ω‖
    rw [sDe, ← XS_n s0, ← real_inner_smul_left, dir_s] at l
    --> l : 1 + (sAl c + inner ℝ (XS (gS (sgr c)) 0 6) ω) - 1e-9 ≤ r
    simp only [XS, NX6, zero_sub, inner_neg_left, inner_add_left, real_inner_smul_left, real_inner_self_eq_norm_sq, w, sAl] at l h2
    --> l : 1 + (spar c 0 / gS (sgr c) - 1 + 1e-9 + (gS (sgr c))⁻¹ * -inner ℝ (NX 0) ω) - 1e-9 ≤ r
    --> h2 : gS (sgr c) * (r * 1 ^ 2) + inner ℝ (NX 0) ω ≤ ‖gS (sgr c) • r • ω + NX 0‖ * 1
    have : (spar c 0 - inner ℝ (NX 0) ω) / gS (sgr c) ≤ r := by linear_combination l
    rw [div_le_iff₀ s0] at this; /-> this : spar c 0 - inner ℝ (NX 0) ω ≤ r * gS (sgr c) -/ linarith only [this, h1, h2]
  --> ⊢ … ≤ SI fun ω => u ω ^ 2 + 2 * ((∑ a ∈ range 100, σ a * Y a ω) * u ω) - tp (spar c 1) (spar c 2) (sAl c + sDe c * inner ℝ (dir (XS (gS (sgr c)) 0 6)) ω) * (∑ a ∈ range 100, σ a * Y a ω) ^ 2
  have ck : Continuous fun x => tp (spar c 1) (spar c 2) (sAl c + sDe c * x) := by unfold tp; /-> ⊢ Continuous fun x => sAl c + sDe c * x + spar c 1 * (sAl c + sDe c * x) ^ 3 + spar c 2 * (sAl c + sDe c * x) ^ 5 -/ fun_prop
  have lk (l) : lam (fun x => tp (spar c 1) (spar c 2) (sAl c + sDe c * x)) l = ltau c l := by
    simp only [ltau, ← lpow_eq, lam, tp, pow_one]; simp only [add_mul _ (_ * _ ^ _), mul_assoc]; ii; ring
  have f := fun a => fh2 a n1 ck
  --> f : ∀ (a : ℕ), (SI fun ω => tp (spar c 1) (spar c 2) (sAl c + sDe c * inner ℝ (dir (XS (gS (sgr c)) 0 6)) ω) * Y a ω) = lam (fun x => tp (spar c 1) (spar c 2) (sAl c + sDe c * x)) (lof a) * Y a (dir (XS (gS (sgr c)) 0 6))
  generalize hτ : (fun ω => tp (spar c 1) (spar c 2) (sAl c + sDe c * inner ℝ (dir (XS (gS (sgr c)) 0 6)) ω)) = τ
  --> τ : Space → ℝ
  --> hτ : (fun ω => tp (spar c 1) (spar c 2) (sAl c + sDe c * inner ℝ (dir (XS (gS (sgr c)) 0 6)) ω)) = τ
  have cτ : Continuous τ := by rw [← hτ]; unfold tp; /-> ⊢ Continuous fun ω => sAl c + sDe c * inner ℝ (dir (XS (gS (sgr c)) 0 6)) ω + spar c 1 * (sAl c + sDe c * inner ℝ (dir (XS (gS (sgr c)) 0 6)) ω) ^ 3 + spar c 2 * (sAl c + sDe c * inner ℝ (dir (XS (gS (sgr c)) 0 6)) ω) ^ 5 -/ fun_prop
  simp only [congrFun hτ, lk] at f ⊢
  --> f : ∀ (a : ℕ), (SI fun ω => τ ω * Y a ω) = ltau c (lof a) * Y a (dir (XS (gS (sgr c)) 0 6))
  --> ⊢ … ≤ SI fun ω => … - τ ω * (∑ a ∈ range 100, σ a * Y a ω) ^ 2
  have W (a) (ha : a < 100) (b) (hb : b < 100) : SI (fun ω => τ ω * (Y a ω * Y b ω)) = wtau c a b := by
    rw [wtau, ← ag_eq F s0 (by omega) (lof_lt.2 (by omega)) (lof_lt.2 (by omega)), SI, integral_congr_ae ((YY_ae (a := a) (b := b) (Nat.lt_add_one _)).mono fun ω h => congrArg (τ ω * ·) h), ← SI]
    --> ⊢ (SI fun a_1 => τ a_1 * ∑ c ∈ range ((lof a + lof b + 1) * (lof a + lof b + 1)), Gn a b c * Y c a_1) = ∑ c_1 ∈ range ((lof a + lof b + 1) * (lof a + lof b + 1)), Gn a b c_1 * (ltau c (lof c_1) * Yh c_1 (XS (gS (sgr c)) 0 (5 + 1)))
    simp only [mul_sum, mul_left_comm (τ _)]; si; simp only [f]; /-> ⊢ ∑ x ∈ …, Gn a b x * (ltau c (lof x) * Y x (dir (XS (gS (sgr c)) 0 6))) = … -/ rfl
  rw [SI_congr (g := fun ω => u ω ^ 2 + (2 * ∑ a ∈ range 100, σ a * (Y a ω * u ω) - ∑ a ∈ range 100, ∑ b ∈ range 100, σ a * σ b * (τ ω * (Y a ω * Y b ω)))) fun ω _ => by rw [add_sub_assoc, sq (∑ _ ∈ _, _), sum_mul_sum]; /-> ω : Space;  x✝ : ‖ω‖ = 1  ⊢ u ω ^ 2 + (… - τ ω * ∑ i ∈ range 100, ∑ j ∈ range 100, σ i * Y i ω * (σ j * Y j ω)) = u ω ^ 2 + (2 * ∑ a ∈ range 100, σ a * (Y a ω * u ω) - ∑ a ∈ range 100, ∑ b ∈ range 100, σ a * σ b * (τ ω * (Y a ω * Y b ω))) -/ congr 2 <;> rs]
  --> ⊢ … ≤ SI fun ω => u ω ^ 2 + (2 * ∑ a ∈ range 100, σ a * (Y a ω * u ω) - ∑ a ∈ range 100, ∑ b ∈ range 100, σ a * σ b * (τ ω * (Y a ω * Y b ω)))
  si; simp only [if_neg c0, quad_add, quad_bl, quad_diagonal, be]
  --> ⊢ ∑ i ∈ range 100, 1 * β i ^ 2 + ∑ k ∈ range 100, lin 100 (walldata c k) β * lin 100 (fun j => 2 * kde k j - wtk c k j) β ≤ (SI fun x => u x ^ 2) + (2 * ∑ x ∈ range 100, σ x * β x - ∑ x ∈ range 100, ∑ x_1 ∈ range 100, σ x * σ x_1 * SI fun x_2 => τ x_2 * (Y x x_2 * Y x_1 x_2))
  refine add_le_add ?_ (le_of_eq ?_)
  --> ⊢ ∑ i ∈ range 100, 1 * β i ^ 2 ≤ SI fun x => u x ^ 2
  · simp only [← be, one_mul, Nat.cast_one]; /-> ⊢ ∑ x ∈ range 100, (SI fun ω => Y x ω * u ω) ^ 2 ≤ SI fun x => u x ^ 2 -/ exact bessel _ (fun a _ => Sphere.memLp (Y_c a)) (fun a _ b _ => Y_on a b) (Sphere.memLp cu)
  --> ⊢ … = 2 * ∑ x ∈ range 100, σ x * β x - …
  rw [mul_sum, ← sum_sub_distrib]; refine sumc fun a ha => ?_
  --> a : ℕ;  ha : a < 100
  --> ⊢ lin 100 (walldata c a) β * lin 100 (fun j => 2 * kde a j - wtk c a j) β = 2 * (σ a * β a) - ∑ x ∈ range 100, σ a * σ x * SI fun x_1 => τ x_1 * (Y a x_1 * Y x x_1)
  unfold wtk; rw [hσ, lin_sub, lin_mul, lin_kd ha, lin_cp _ fun i _ => hσ i, mul_sub, lin, mul_sum]; congr 1; /-> ⊢ σ a * (2 * β a) = 2 * (σ a * β a) -/ ring
  --> ⊢ ∑ i ∈ range 100, σ a * (wtau c a i * σ i) = …
  exact sumc fun b hb => by rw [W a ha b hb]; /-> b : ℕ;  hb : b < 100  ⊢ σ a * (wtau c a b * σ b) = σ a * σ b * wtau c a b -/ ring
variable (h : IX) (C : Chan.Facts) (F : Geo.Facts) (O : One.Facts) (L : Low.Facts)
include h C F O L
lemma one_fin {c} (hc : c < NS) {u : Space → ℝ} (t : Test u) (z : c = 0 ∨ ∀ x, u x ≠ 0 → ‖gS (sgr c) • x + NX 0‖ < spar c 0) :
    gS (sgr c) * (∫ x, VN (gS (sgr c)) 0 x * u x ^ 2) + gS (sgr c) ^ 2 * gMu (sgr c) * ∫ x, u x ^ 2 ≤ (∫ x, 1 * gradSq u x) / 2 +
      ∑ p ∈ range 140, ∑ q ∈ range 140, (gS (sgr c) * uop (sgr c) p q + ∑ k ∈ range 20, ndata c k p * ndata c k q) * ((∫ x, orb p x * u x) * ∫ x, orb q x * u x) := by
  obtain ⟨hg, P⟩ := L.2.2.2.1 c hc
  --> hg : sgr c < GN
  --> P : psd 240 fun p q => (hred (sgr c) p q + 0.5 * if 140 ≤ p ∧ 140 ≤ q then wallm c (p - 140) (q - 140) else 0) + if p < 140 ∧ q < 140 then gS (sgr c) * uop (sgr c) p q + ∑ k ∈ range 20, ndata c k p * ndata c k q else 0
  have s1 : 1.77 < gS (sgr c) := by obtain ⟨a, _, b, _⟩ := O.1 _ hg; /-> a : 0 < gB (sgr c);  left✝ : gB (sgr c) ≤ 0.77;  b : gB (sgr c) + 1.77 ≤ gS (sgr c);  right✝ : 0 < gEta (sgr c) ∧ gEta (sgr c) ≤ 1 ∧ 0 < gK (sgr c) ∧ gS (sgr c) ^ 2 * (1.5 / gB (sgr c) + 1 / (2 * gEta (sgr c)) + 3.44 - 5 * gY (sgr c) + gK (sgr c)) ≤ gLa (sgr c) ∧ (∀ k < 14, ∑ p ∈ range NV, phdata (sgr c) p k ^ 2 ≤ 4) ∧ ∀ X < 5, ∀ p < NV, ∀ k < 14, ¬(28 ≤ vI p ∧ vI p < 38) ∨ ydata (sgr c) X p k = 0 -/ linarith only [a, b]
  have s0 : 0 < gS (sgr c) := by linarith
  have W := wall_bd F L hc s0 t z
  --> W : (quad 100 (wallm c) fun a => wv u a 1) ≤ ∫ (x : Space), (1 - χ x) * (gradSq u x - sK (sgr c) * u x ^ 2)
  have I := one_bd h C F O hg t
  --> I : quad 240 (hred (sgr c)) (zu u) ≤ ((BI (gd u u) / 2 - 6 * gS (sgr c) * BI fun x => ‖x‖⁻¹ * u x ^ 2) - gS (sgr c) ^ 2 * BI fun x => VH (gS (sgr c)) x * u x ^ 2) - gS (sgr c) ^ 2 * gMu (sgr c) * BI fun x => u x ^ 2
  have P : 0 ≤ quad 240 _ (zu u) := P (zu u)
  --> P : 0 ≤ quad 240 (fun p q => …) (zu u)
  rw [quad_add, quad_add, quad_mul, quad_cut (by omega)] at P
  --> P : 0 ≤ quad 240 (hred (sgr c)) (zu u) + 0.5 * quad 240 (fun p q => …) (zu u) + quad 140 (fun p q => …) (zu u)
  have e1 : quad 240 (fun p q => if 140 ≤ p ∧ 140 ≤ q then wallm c (p - 140) (q - 140) else 0) (zu u) = quad 100 (wallm c) fun a => wv u a 1 := by
    have b (a) (ha : a < 100) : zu u (140 + a) = wv u a 1 := by
      obtain ⟨x, y, z⟩ := L.2.1 a ha
      --> x : 28 ≤ vI (140 + a);  y : vI (140 + a) < 38;  z : vA (140 + a) = a
      rw [zu, zz, z]; unfold zf; simp only [x, y, and_self, if_true]; /-> ⊢ lin 37 (fun k => kde 36 k) (yv (wv u a)) = wv u a 1 -/ exact lin_kd (by omega)
    unfold quad; rw [sum_range_add _ 140 100, sum_eq_zero fun i hi => by simp [(mem_range.1 hi).not_ge], zero_add]; refine sumc fun p x => ?_
    --> p : ℕ;  x : p < 100
    --> ⊢ ∑ j ∈ range 240, zu u (140 + p) * … (140 + p) j * zu u j = ∑ j ∈ range 100, (fun a => wv u a 1) p * wallm c p j * (fun a => wv u a 1) j
    rw [sum_range_add _ 140 100, sum_eq_zero fun i hi => by simp [(mem_range.1 hi).not_ge], zero_add]; /-> ⊢ ∑ x ∈ range 100, zu u (140 + p) * … (140 + p) (140 + x) * zu u (140 + x) = … -/ exact sumc fun q y => by simp [b p x, b q y]
  have e2 (p) (a : p < 140) : ∫ x, orb p x * u x = zu u p := by rw [zu_eq t (by have := (h.a p a).1; omega)]; /-> ⊢ ∫ (x : Space), orb p x * u x = BI fun x => ff p x * u x -/ simp only [BI, orb, mul_assoc]
  have e3 (A : ℕ → ℕ → ℝ) : ∑ p ∈ range 140, ∑ q ∈ range 140, A p q * ((∫ x, orb p x * u x) * ∫ x, orb q x * u x) = quad 140 A (zu u) :=
    sumc fun p a => sumc fun q b => by rw [e2 p a, e2 q b]; /-> A : ℕ → ℕ → ℝ;  p : ℕ;  a : p < 140;  q : ℕ;  b : q < 140  ⊢ A p q * (zu u p * zu u q) = zu u p * A p q * zu u q -/ ring
  rw [e3]; rw [e1] at P
  --> P : 0 ≤ (quad 240 (hred (sgr c)) (zu u) + 0.5 * quad 100 (wallm c) fun a => wv u a 1) + …
  --> ⊢ … ≤ (∫ (x : Space), 1 * gradSq u x) / 2 + quad 140 (fun p q => gS (sgr c) * uop (sgr c) p q + …) (zu u)
  generalize sgr c = g at *
  --> g : ℕ;  z : c = 0 ∨ ∀ (x : Space), u x ≠ 0 → ‖gS g • x + NX 0‖ < spar c 0;  hg : g < GN
  --> P✝ : psd 240 fun p q => (hred g p q + 0.5 * if 140 ≤ p ∧ 140 ≤ q then wallm c (p - 140) (q - 140) else 0) + if p < 140 ∧ q < 140 then gS g * uop g p q + ∑ k ∈ range 20, ndata c k p * ndata c k q else 0
  --> s1 : 1.77 < gS g;  s0 : 0 < gS g
  --> W : (quad 100 (wallm c) fun a => wv u a 1) ≤ ∫ (x : Space), (1 - χ x) * (gradSq u x - sK g * u x ^ 2)
  --> I : quad 240 (hred g) (zu u) ≤ ((BI (gd u u) / 2 - 6 * gS g * BI fun x => ‖x‖⁻¹ * u x ^ 2) - gS g ^ 2 * BI fun x => VH (gS g) x * u x ^ 2) - gS g ^ 2 * gMu g * BI fun x => u x ^ 2
  --> P : 0 ≤ (quad 240 (hred g) (zu u) + …) + quad 140 (fun p q => gS g * uop g p q + …) (zu u)
  --> ⊢ (gS g * ∫ (x : Space), VN (gS g) 0 x * u x ^ 2) + gS g ^ 2 * gMu g * ∫ (x : Space), u x ^ 2 ≤ (∫ (x : Space), 1 * gradSq u x) / 2 + quad 140 (fun p q => gS g * uop g p q + …) (zu u)
  have : ∫ x, gS g * (VN (gS g) 0 x * u x ^ 2) + gS g ^ 2 * gMu g * u x ^ 2 + χ x * gradSq u x / 2 + (1 - χ x) * (gradSq u x - sK g * u x ^ 2) / 2 ≤ ∫ x, gradSq u x / 2 + 6 * gS g * (χ x * (‖x‖⁻¹ * u x ^ 2)) + gS g ^ 2 * (χ x * (VH (gS g) x * u x ^ 2)) + gS g ^ 2 * gMu g * (χ x * u x ^ 2) := by
    refine integral_mono (by fun_prop) (by fun_prop) fun x => ?_
    --> x : Space
    --> ⊢ gS g * (VN (gS g) 0 x * u x ^ 2) + gS g ^ 2 * gMu g * u x ^ 2 + χ x * gradSq u x / 2 + (1 - χ x) * (gradSq u x - sK g * u x ^ 2) / 2 ≤ gradSq u x / 2 + 6 * gS g * (χ x * (‖x‖⁻¹ * u x ^ 2)) + gS g ^ 2 * (χ x * (VH (gS g) x * u x ^ 2)) + gS g ^ 2 * gMu g * (χ x * u x ^ 2)
    have v : VN (gS g) 0 x = gS g * VH (gS g) x + 6 * ‖x‖⁻¹ := by
      rw [VN, sum_range_succ', VH, mul_sum]; /-> ⊢ ∑ k ∈ range 5, nz (k + 1) / ‖x - XS (gS g) 0 (k + 1)‖ + nz 0 / ‖x - XS (gS g) 0 0‖ = ∑ i ∈ range 5, gS g * ((gS g)⁻¹ * ‖x - XS (gS g) 0 (i + 1)‖⁻¹) + 6 * ‖x‖⁻¹ -/ simp [nz, s0.ne', XS, div_eq_mul_inv]
    simp only [v, χ]; split_ifs with k; apply le_of_eq; /-> k : ‖x‖ ≤ 1  ⊢ gS g * ((gS g * VH (gS g) x + 6 * ‖x‖⁻¹) * u x ^ 2) + gS g ^ 2 * gMu g * u x ^ 2 + 1 * gradSq u x / 2 + (1 - 1) * (gradSq u x - sK g * u x ^ 2) / 2 = gradSq u x / 2 + 6 * gS g * (1 * (‖x‖⁻¹ * u x ^ 2)) + gS g ^ 2 * (1 * (VH (gS g) x * u x ^ 2)) + gS g ^ 2 * gMu g * (1 * u x ^ 2) -/ ring
    --> k : ¬‖x‖ ≤ 1
    --> ⊢ gS g * ((gS g * VH (gS g) x + 6 * ‖x‖⁻¹) * u x ^ 2) + gS g ^ 2 * gMu g * u x ^ 2 + 0 * gradSq u x / 2 + (1 - 0) * (gradSq u x - sK g * u x ^ 2) / 2 ≤ gradSq u x / 2 + 6 * gS g * (0 * (‖x‖⁻¹ * u x ^ 2)) + gS g ^ 2 * (0 * (VH (gS g) x * u x ^ 2)) + gS g ^ 2 * gMu g * (0 * u x ^ 2)
    rw [not_le] at k; unfold sK
    --> k : 1 < ‖x‖
    --> ⊢ … + (1 - 0) * (gradSq u x - 2 * (6 * gS g + gS g ^ 2 * (min (1 / (gS g - 1.77) + 3.44) (5 / (gS g - 1.77)) + gMu g)) * u x ^ 2) / 2 ≤ …
    linear_combination mul_le_mul_of_nonneg_left (VH_out F s1 k) (by positivity : 0 ≤ gS g ^ 2 * u x ^ 2) + mul_le_mul_of_nonneg_left (inv_le_one_of_one_le₀ k.le) (by positivity : 0 ≤ 6 * gS g * u x ^ 2)
  simp (disch := fun_prop) only [integral_add, integral_const_mul, integral_div] at this
  --> this : ((gS g * ∫ (a : Space), VN (gS g) 0 a * u a ^ 2) + gS g ^ 2 * gMu g * ∫ (a : Space), u a ^ 2) + (∫ (a : Space), χ a * gradSq u a) / 2 + (∫ (a : Space), (1 - χ a) * (gradSq u a - sK g * u a ^ 2)) / 2 ≤ (((∫ (a : Space), gradSq u a) / 2 + 6 * gS g * ∫ (a : Space), χ a * (‖a‖⁻¹ * u a ^ 2)) + gS g ^ 2 * ∫ (a : Space), χ a * (VH (gS g) a * u a ^ 2)) + gS g ^ 2 * gMu g * ∫ (a : Space), χ a * u a ^ 2
  simp only [BI, gd_self, one_mul] at I ⊢
  --> I : quad 240 (hred g) (zu u) ≤ (((∫ (x : Space), χ x * gradSq u x) / 2 - 6 * gS g * ∫ (x : Space), χ x * (‖x‖⁻¹ * u x ^ 2)) - gS g ^ 2 * ∫ (x : Space), χ x * (VH (gS g) x * u x ^ 2)) - gS g ^ 2 * gMu g * ∫ (x : Space), χ x * u x ^ 2
  --> ⊢ … ≤ (∫ (x : Space), gradSq u x) / 2 + …
  linarith only [this, I, W, P]
lemma low_bd (T : Two.Facts) {c R} (hc : c < NS) (r0 : 1.8 < R) (r1 : c = 0 ∨ R ≤ spar c 0) : elow c ≤ EE R := by
  have hg := (L.2.2.2.1 c hc).1
  --> hg : sgr c < GN
  have s0 : 0 < gS (sgr c) := by obtain ⟨a, _, b, _⟩ := O.1 _ hg; linarith only [a, b]
  have rg := Sys_r (o := 0) (R := R) s0 (by have := NX_d 0 6; rw [NX6, sub_zero] at this; /-> this : ‖NX 0‖ = ndist 0 6  ⊢ ‖NX 0‖ < R -/ linarith [L.1.2.2.2.2])
  --> rg : Regular (Sys (gS (sgr c)) 0 R)
  refine le_of_mul_le_mul_left ?_ (pow_pos s0 2)
  --> ⊢ gS (sgr c) ^ 2 * elow c ≤ gS (sgr c) ^ 2 * EE R
  rw [← Sys_e s0 0, rg.le_groundEnergy_iff_states]
  --> ⊢ ∀ (ψ : (Fin 9 → Space) → ℝ), (Sys (gS (sgr c)) 0 R).IsState ψ → gS (sgr c) ^ 2 * elow c ≤ (Sys (gS (sgr c)) 0 R).energy ψ
  rintro ψ ⟨t1, t2, ⟨P, cf⟩, n⟩
  --> ψ : (Fin 9 → Space) → ℝ;  t1 : ContDiff ℝ (↑⊤) ψ;  t2 : HasCompactSupport ψ
  --> n : ∫ (x : Fin 9 → Space), ψ x ^ 2 = 1;  P : (Sy0 (gS (sgr c)) 0).Allowed ψ
  --> cf : ∀ (x : Fin 9 → Space), ψ x ≠ 0 → ∀ (i : Fin 9), x i ∈ {x | ‖gS (sgr c) • x + NX 0‖ < R}
  have t : Test ψ := ⟨t1, t2⟩
  obtain ⟨γ, D, R, eγ, V⟩ := ex_rd h t P n
  --> r0 : 1.8 < R✝;  r1 : c = 0 ∨ R✝ ≤ spar c 0;  rg : Regular (Sys (gS (sgr c)) 0 R✝)
  --> cf : ∀ (x : Fin 9 → Space), ψ x ≠ 0 → ∀ (i : Fin 9), x i ∈ {x | ‖gS (sgr c) • x + NX 0‖ < R✝}
  --> γ : ℕ → ℕ → ℝ;  D : ℕ → ℕ → ℕ → ℕ → ℝ;  R : RD 140 γ D
  --> eγ : ∀ p < 140, ∀ q < 140, γ p q = ∑ i, rdm₁ ψ i (orb p) (orb q)
  --> V : ∀ (A : ℕ → ℕ → ℕ → ℕ → ℝ), (S4 140 fun p q r s => Wf 140 A p q r s * D p q r s) ≤ 2 * ∫ (x : Config 9), Vee x * ψ x ^ 2
  --> ⊢ gS (sgr c) ^ 2 * elow c ≤ (Sys (gS (sgr c)) 0 R✝).energy ψ
  have B := two_bound h T (L.1.1 ▸ hg) R
  --> B : (S2 140 fun p q => uop (sgr c) p q * γ p q) - ucon (sgr c) ≤ pr D (Wf 140 (ful tM)) / 2
  have V : pr D (Wf 140 (ful tM)) ≤ _ := V (ful tM)
  --> V : pr D (Wf 140 (ful tM)) ≤ 2 * ∫ (x : Config 9), Vee x * ψ x ^ 2
  have I (i : Fin 9) := ((((Slice.one i).lifts_mean t.rapid (VN_w (gS (sgr c)) 0)).const_mul (gS (sgr c))).add (((Slice.one i).lifts_sq t.rapid).const_mul (gS (sgr c) ^ 2 * gMu (sgr c)))).le
    (((lifts_gradSq t i (w := fun _ => 1) (by fun_prop)).div_const 2).add (.sum (range 140) fun p _ => .sum (range 140) fun q _ => ((Slice.one i).lifts_overlaps t.rapid (orb_r p).weight (orb_r q).weight).const_mul (gS (sgr c) * uop (sgr c) p q + ∑ k ∈ range 20, ndata c k p * ndata c k q)))
    fun x => one_fin h C F O L hc ((Slice.one i).test t x) (r1.imp_right fun l y k => lt_of_lt_of_le (by simpa using cf _ k i) l)
  --> I : ∀ (i : Fin 9), (gS (sgr c) * ∫ (x : Config 9), VN (gS (sgr c)) 0 ((Slice.one i).get x) * ψ x ^ 2) + gS (sgr c) ^ 2 * gMu (sgr c) * ∫ (x : Config 9), ψ x ^ 2 ≤ (∫ (x : Config 9), 1 * gradSqOf i ψ x) / 2 + ∑ a ∈ range 140, ∑ a_1 ∈ range 140, (gS (sgr c) * uop (sgr c) a a_1 + ∑ k ∈ range 20, ndata c k a * ndata c k a_1) * (Slice.one i).rdm ψ (orb a) (orb a_1)
  have I := sum_le_sum (s := univ) fun i _ => I i
  --> I : ∑ i, (… + …) ≤ ∑ i, (… + …)
  have Q := suml (n := 20) fun k _ => R.O (ndata c k)
  --> Q : ∑ i ∈ range 20, quad 140 γ (ndata c i) ≤ ∑ i ∈ range 20, 2 * ∑ p ∈ range 140, ndata c i p ^ 2
  have e : ∑ i : Fin 9, ∑ p ∈ range 140, ∑ q ∈ range 140, (gS (sgr c) * uop (sgr c) p q + ∑ k ∈ range 20, ndata c k p * ndata c k q) * (Slice.one i).rdm ψ (orb p) (orb q) = gS (sgr c) * S2 140 (fun p q => uop (sgr c) p q * γ p q) + ∑ k ∈ range 20, quad 140 γ (ndata c k) := by
    unfold quad S2; rw [sw2 (n := 20), sum_comm, mul_sum, ← sum_add_distrib]; refine sumc fun p a => ?_
    --> p : ℕ;  a : p < 140
    --> ⊢ ∑ x, ∑ q ∈ range 140, … * (Slice.one x).rdm ψ (orb p) (orb q) = gS (sgr c) * ∑ q ∈ range 140, (fun p q => uop (sgr c) p q * γ p q) p q + ∑ l ∈ range 140, ∑ i ∈ range 20, ndata c i p * γ p l * ndata c i l
    rw [sum_comm, mul_sum, ← sum_add_distrib]; refine sumc fun q b => ?_
    --> q : ℕ;  b : q < 140  ⊢ ∑ x, … = gS (sgr c) * … + ∑ i ∈ range 20, ndata c i p * γ p q * ndata c i q
    rw [← mul_sum, show ∑ i : Fin 9, (Slice.one i).rdm ψ (orb p) (orb q) = γ p q by simp [eγ p a q b], add_mul]; /-> ⊢ gS (sgr c) * uop (sgr c) p q * γ p q + (∑ k ∈ range 20, ndata c k p * ndata c k q) * γ p q = … -/ congr 1 <;> rs
  rw [sum_add_distrib, sum_add_distrib, e, n, ← mul_sum] at I
  --> I : (gS (sgr c) * ∑ i, …) + ∑ x, gS (sgr c) ^ 2 * gMu (sgr c) * 1 ≤ ∑ x, (∫ (x_1 : Config 9), 1 * gradSqOf x ψ x_1) / 2 + ((gS (sgr c) * S2 140 fun p q => uop (sgr c) p q * γ p q) + ∑ k ∈ range 20, quad 140 γ (ndata c k))
  rw [energy_eq rg.weight t.trial]
  --> ⊢ gS (sgr c) ^ 2 * elow c ≤ ∑ i, (∫ (x : Config 9), gradSqOf i ψ x) / (2 * (Sys (gS (sgr c)) 0 R✝).mass i) + ∫ (x : Fin 9 → Space), (Sys (gS (sgr c)) 0 R✝).potential x * ψ x ^ 2
  have m (i) : (Sys (gS (sgr c)) 0 ‹ℝ›).mass i = 1 := rfl
  have pe (s R) : ∫ x, (Sys s 0 R).potential x * ψ x ^ 2 = s * ((∫ x, Vee x * ψ x ^ 2) - ∑ i, ∫ x, VN s 0 (x i) * ψ x ^ 2) + s ^ 2 * enuc := by
    have : Weight Vee := by unfold Vee; /-> ⊢ Weight fun x => ∑ i, ∑ j < i, 1 / ‖x i - x j‖ -/ fun_prop
    have w (i : Fin 9) : Integrable fun x : Config 9 => VN s 0 (x i) * ψ x ^ 2 := by unfold VN; /-> ⊢ Integrable (fun x => (∑ j ∈ range 6, nz j / ‖x i - XS s 0 j‖) * ψ x ^ 2) volume -/ fun_prop
    rw [← integral_finsetSum _ fun i _ => w i, ← integral_sub (by fun_prop) (integrable_finsetSum _ fun i _ => w i), ← integral_const_mul, ← mul_one (s ^ 2 * enuc), ← n, ← integral_const_mul, ← integral_add (by unfold VN; fun_prop) (by fun_prop)]
    --> ⊢ … = ∫ (a : Config 9), s * (Vee a * ψ a ^ 2 - ∑ i, VN s 0 (a i) * ψ a ^ 2) + s ^ 2 * enuc * ψ a ^ 2
    congr 1; ext x; rw [Sys_p, Vee, ← sum_mul]; /-> x : Fin 9 → Space  ⊢ (s * (∑ i, ∑ j < i, 1 / ‖x i - x j‖ - ∑ i, VN s 0 (x i)) + s ^ 2 * enuc) * ψ x ^ 2 = s * ((∑ i, ∑ j < i, 1 / ‖x i - x j‖) * ψ x ^ 2 - (∑ i, VN s 0 (x i)) * ψ x ^ 2) + s ^ 2 * enuc * ψ x ^ 2 -/ ring
  simp only [m, pe, elow, mul_one, one_mul, sum_const, card_univ, Fintype.card_fin, nsmul_eq_mul, show ∀ (i : Fin 9) x, (Slice.one i).get x = x i from fun _ _ => rfl] at I ⊢
  --> I : (gS (sgr c) * ∑ x, ∫ (x_1 : Config 9), VN (gS (sgr c)) 0 (x_1 x) * ψ x_1 ^ 2) + ↑9 * (gS (sgr c) ^ 2 * gMu (sgr c)) ≤ ∑ x, (∫ (x_1 : Config 9), gradSqOf x ψ x_1) / 2 + …
  --> ⊢ gS (sgr c) ^ 2 * (9 * gMu (sgr c) + enuc - (gS (sgr c) * ucon (sgr c) + 2 * ∑ k ∈ range 20, ∑ p ∈ range 140, ndata c k p ^ 2) / gS (sgr c) ^ 2) ≤ ∑ x, (∫ (x_1 : Config 9), gradSqOf x ψ x_1) / 2 + (gS (sgr c) * ((∫ (x : Config 9), Vee x * ψ x ^ 2) - ∑ i, ∫ (x : Fin 9 → Space), VN (gS (sgr c)) 0 (x i) * ψ x ^ 2) + gS (sgr c) ^ 2 * enuc)
  rw [mul_sub, mul_div_cancel₀ _ (by positivity)]; rw [← mul_sum] at Q; push_cast at I
  --> Q : ∑ i ∈ range 20, quad 140 γ (ndata c i) ≤ 2 * ∑ i ∈ range 20, ∑ p ∈ range 140, ndata c i p ^ 2
  --> I : … + 9 * (gS (sgr c) ^ 2 * gMu (sgr c)) ≤ …  ⊢ gS (sgr c) ^ 2 * (9 * gMu (sgr c) + enuc) - … ≤ …
  linear_combination I + Q + mul_le_mul_of_nonneg_left B s0.le + mul_le_mul_of_nonneg_left V s0.le / 2
lemma low_all (T : Two.Facts) {B R : ℝ} (b : ∀ c < NS, 0 ≤ spar (c + 1) 0 ∧ B ≤ elow c + 0.078 * (4 / 3 * π * spar (c + 1) 0 ^ 3)) (r0 : 1.8 < R) : B ≤ EE R + 0.078 * (4 / 3 * π * R ^ 3) := by
  by_contra n
  --> n : ¬B ≤ EE R + 78e-3 * (4 / 3 * π * R ^ 3)  ⊢ False
  have (c) (hc : c ≤ NS) : c = 0 ∨ R ≤ spar c 0 := by
    induction c with
    --> hc : 0 ≤ NS  ⊢ 0 = 0 ∨ R ≤ spar 0 0
    | zero => simp
    | succ c ih =>
      --> ih : c ≤ NS → c = 0 ∨ R ≤ spar c 0;  hc : c + 1 ≤ NS  ⊢ c + 1 = 0 ∨ R ≤ spar (c + 1) 0
      refine .inr (not_lt.1 fun l => n ?_)
      --> l : spar (c + 1) 0 < R  ⊢ B ≤ EE R + 78e-3 * (4 / 3 * π * R ^ 3)
      obtain ⟨x, y⟩ := b c hc
      --> x : 0 ≤ spar (c + 1) 0;  y : B ≤ elow c + 78e-3 * (4 / 3 * π * spar (c + 1) 0 ^ 3)
      exact y.trans (add_le_add (low_bd h C F O L T hc r0 (ih (by omega))) (by gcongr))
  linarith [(this NS le_rfl).resolve_left L.1.2.1.ne', L.1.2.2.1]
end CH
end
end

-- Module Main
def Main.Facts : Prop :=
  (∀ «c» : ℕ, «c» < Numerics.«NS» → (((0 : ℝ) ≤ (Numerics.«spar» («c» + (1 : ℕ)) (0 : ℕ))) ∧ ((-(33.49591 : ℝ)) ≤ ((Numerics.«elow» «c») + ((0.078 : ℝ) * ((((4 : ℝ) / (3 : ℝ)) * Real.pi) * ((Numerics.«spar» («c» + (1 : ℕ)) (0 : ℕ)) ^ (3 : ℕ)))))))) ∧
  (((((Numerics.«eup» / Numerics.«cnorm») / (Numerics.«UR» ^ (2 : ℕ))) + ((0.078 : ℝ) * ((((4 : ℝ) / (3 : ℝ)) * Real.pi) * (Numerics.«UR» ^ (3 : ℕ)))))) < (0 : ℝ)) ∧
  (Numerics.«eup» < (((Numerics.«UR» ^ (2 : ℕ)) * ((-(32.5976 : ℝ)) - ((0.078 : ℝ) * ((((4 : ℝ) / (3 : ℝ)) * Real.pi) * (Numerics.«UR» ^ (3 : ℕ)))))) * Numerics.«cnorm»)) ∧
  True
theorem Facts.Idx (h : _root_.Facts) : Idx.Facts :=
  ⟨h.1, h.2.1, h.2.2.1, h.2.2.2.1, h.2.2.2.2.1, h.2.2.2.2.2.1, trivial⟩
theorem Facts.Chan (h : _root_.Facts) : Chan.Facts :=
  ⟨h.2.2.2.2.2.2.1, trivial⟩
theorem Facts.Geo (h : _root_.Facts) : Geo.Facts :=
  ⟨h.2.2.2.2.2.2.2.1, h.2.2.2.2.2.2.2.2.1, trivial⟩
theorem Facts.Up (h : _root_.Facts) : Up.Facts :=
  ⟨h.2.2.2.2.2.2.2.2.2.1, h.2.2.2.2.2.2.2.2.2.2.1, h.2.2.2.2.2.2.2.2.2.2.2.1, trivial⟩
theorem Facts.One (h : _root_.Facts) : One.Facts := …  -- left out, as it's much like another proof
theorem Facts.Two (h : _root_.Facts) : Two.Facts := …  -- left out, as it's much like another proof
theorem Facts.Low (h : _root_.Facts) : Low.Facts :=
  ⟨h.2.2.2.2.2.2.2.2.2.2.2.2.2.2.2.2.2.2.2.2.2.1, h.2.2.2.2.2.2.2.2.2.2.2.2.2.2.2.2.2.2.2.2.2.2.1, h.2.2.2.2.2.2.2.2.2.2.2.2.2.2.2.2.2.2.2.2.2.2.2.1, h.2.2.2.2.2.2.2.2.2.2.2.2.2.2.2.2.2.2.2.2.2.2.2.2.1, trivial⟩
theorem Facts.Main (h : _root_.Facts) : Main.Facts := …  -- left out, as it's much like another proof
section
theorem main : Facts → Claim (-33.49591) ∧ ¬Claim (-32.5976) := by
  intro h
  --> h : Facts
  have L := fun R => CH.low_all (CH.ixOf h.Idx) h.Chan h.Geo h.One h.Low h.Two (R := R) (B := -33.49591) h.Main.1
  --> L : ∀ (R : ℝ), 1.8 < R → -33.49591 ≤ CH.EE R + 78e-3 * (4 / 3 * Real.pi * R ^ 3)
  have U := CH.up_bd h.Up h.Geo h.Main.2.2.1
  --> U : CH.EE Numerics.UR < -32.5976 - 78e-3 * (4 / 3 * Real.pi * Numerics.UR ^ 3)
  refine ⟨le_csInf (Set.nonempty_Ioi.image _) (Set.forall_mem_image.2 fun R r => L R r), fun c => ?_⟩
  --> c : Claim (-32.5976)  ⊢ False
  have : quantity ≤ CH.EE Numerics.UR + 0.078 * (4 / 3 * Real.pi * Numerics.UR ^ 3) :=
    csInf_le ⟨_, Set.forall_mem_image.2 fun R r => L R r⟩ ⟨_, h.Up.1.1, rfl⟩
  unfold Claim at c
  --> c : -32.5976 ≤ quantity
  linarith only [c, this, U]
end
```
